# Two isomers of CHN: bounds proved in Lean

## Problem

I want rigorous lower and upper bounds on the ground-state energy of CHN at a geometry A minus that at a geometry B, in hartree. A is hydrogen isocyanide (HNC). B is hydrogen cyanide (HCN). The Hamiltonian is the nonrelativistic Coulomb one, with fixed point nuclei, and each energy includes their repulsion. The Lean file below gives their positions in bohr. Each energy is the infimum over states of every spin.

## Result

The exact value is between -0.780625 and 0.838265.

## The claim in Lean 4

```lean
import Mathlib

open MeasureTheory

abbrev Space := EuclideanSpace ℝ (Fin 3)

/-- `N` quantum particles: their masses, their potential energy, and a condition on their wave function. -/
structure Particles (N : ℕ) where
  mass : Fin N → ℝ
  potential : (Fin N → Space) → ℝ
  Allowed : ((Fin N → Space) → ℝ) → Prop

def Particles.IsState {N : ℕ} (S : Particles N) (ψ : (Fin N → Space) → ℝ) : Prop :=
  ContDiff ℝ (⊤ : ℕ∞) ψ ∧ HasCompactSupport ψ ∧ S.Allowed ψ ∧ ∫ x, ψ x ^ 2 = 1

noncomputable def kinetic {N : ℕ} (mass : Fin N → ℝ) (ψ : (Fin N → Space) → ℝ)
    (x : Fin N → Space) : ℝ :=
  ∑ i, ∑ k, fderiv ℝ ψ x (Pi.single i (EuclideanSpace.single k 1)) ^ 2 / (2 * mass i)

noncomputable def Particles.energy {N : ℕ} (S : Particles N) (ψ : (Fin N → Space) → ℝ) : ℝ :=
  ∫ x, (kinetic S.mass ψ x + S.potential x * ψ x ^ 2)

noncomputable def Particles.groundEnergy {N : ℕ} (S : Particles N) : ℝ :=
  sInf (S.energy '' {ψ | S.IsState ψ})

/-- The Pauli principle for electrons, of which the first `up` have spin up and the rest spin down. -/
def Pauli {N : ℕ} (up : ℕ) (ψ : (Fin N → Space) → ℝ) : Prop :=
  ∀ i j : Fin N, i ≠ j → (i.val < up ↔ j.val < up) → ∀ x, ψ (x ∘ Equiv.swap i j) = -ψ x

/-- The Coulomb energy of electrons at `x`, among nuclei given as (charge, position). -/
noncomputable def coulomb {N : ℕ} (nuclei : List (ℝ × Space)) (x : Fin N → Space) : ℝ :=
  ∑ i, ((∑ j ∈ Finset.Iio i, 1 / ‖x i - x j‖) - (nuclei.map fun n => n.1 / ‖x i - n.2‖).sum)

/-- The Coulomb repulsion of the nuclei, with each pair counted once. -/
noncomputable def nuclearRepulsion : List (ℝ × Space) → ℝ
  | [] => 0
  | n :: rest => (rest.map fun m => n.1 * m.1 / ‖n.2 - m.2‖).sum + nuclearRepulsion rest

/-- `N` electrons, `up` of them with spin up, among fixed nuclei. -/
noncomputable def molecule (N up : ℕ) (nuclei : List (ℝ × Space)) : Particles N where
  mass _ := 1
  potential x := coulomb nuclei x + nuclearRepulsion nuclei
  Allowed := Pauli up

/-- The same particles, with a further condition on their wave function. -/
def Particles.restrict {N : ℕ} (S : Particles N) (P : ((Fin N → Space) → ℝ) → Prop) : Particles N :=
  { S with Allowed := fun ψ => S.Allowed ψ ∧ P ψ }

/-- The same particles, with `V` added to their potential energy. -/
def Particles.perturb {N : ℕ} (S : Particles N) (V : (Fin N → Space) → ℝ) : Particles N :=
  { S with potential := fun x => S.potential x + V x }

/-- The energy levels, by the min-max principle. They are counted from 0, with multiplicity. -/
noncomputable def Particles.level {N : ℕ} (S : Particles N) (k : ℕ) : ℝ :=
  sInf {E | ∃ ψ : Fin (k + 1) → (Fin N → Space) → ℝ, ∀ c : Fin (k + 1) → ℝ, ∑ a, c a ^ 2 = 1 →
    S.IsState (∑ a, c a • ψ a) ∧ S.energy (∑ a, c a • ψ a) ≤ E}

noncomputable def mean {N : ℕ} (f ψ : (Fin N → Space) → ℝ) : ℝ :=
  ∫ x, f x * ψ x ^ 2

/-- The value of `A` in the ground state, or its least value if there are several: the lower limit of
`A ψ` as the energy of `ψ` tends to the lowest. -/
noncomputable def Particles.groundValue {N : ℕ} (S : Particles N) (A : ((Fin N → Space) → ℝ) → ℝ) : ℝ :=
  sSup {a | ∃ ε > 0, ∀ ψ, S.IsState ψ → S.energy ψ ≤ S.groundEnergy + ε → a ≤ A ψ}

noncomputable def geometryA : List (ℝ × Space) :=
  [(7, !₂[0, 0, -0.812]), (6, !₂[0, 0, 1.397]), (1, !₂[0, 0, -2.692])]

noncomputable def geometryB : List (ℝ × Space) :=
  [(6, !₂[0, 0, -0.946]), (7, !₂[0, 0, 1.233]), (1, !₂[0, 0, -2.959])]

noncomputable def quantity : ℝ :=
  (molecule 14 7 geometryA).groundEnergy
    - (molecule 14 7 geometryB).groundEnergy

def Claim (bound : ℝ) : Prop :=
  bound ≤ quantity
```

## Numerical facts

These assertions were checked in ball arithmetic. The proof assumes them, as the proposition `Facts` about exact real numbers, with their definitions in the namespace `Numerics`. A body of `...` stands for an array in the certificate.

```python
# Left out here: 87 repetitive lines, which define qm_gauss_derivative, qm_gauss_coefficient, qm_boys_down, qm_hermite_coulomb, qm_expansion, qm_product, qm_overlap, qm_slopes, qm_triple, qm_cell, qm_below_gaussian, qm_below_shell and more.

@table(40)
def gm(n:Nat)->Real:
    return 1 if n==0 else 0 if n==1 else (real(n)-1)/2*gm(n-2)
def mo(a:Nat)->Nat:
    return (a+1)//2
def yd(a:Nat)->Nat:
    return 419431 if a==0 else 419446 if a==1 else 419431 if a==2 else 419685 if a==3 else 419462 if a==4 else 423478 if a==5 else 420197 if a==6 else 483431 if a==7 else 435750 if a==8 else 0
@table(9,5)
def yc(a:Nat,k:Nat)->Real:
    return real(yd(a)//16**k%16)-6
def yn(m:Nat)->Real:
    return 1 if m==0 else factorial(m)/2
def ym(a:Nat,b:Nat,n:Nat)->Real:
    return sum(yc(a,k)*yc(b,l)*choose(n,j)*(gm(k+l+2*j)*gm(mo(a)-k+(mo(b)-l)+2*(n-j))) for k in range(mo(a)+1) for l in range(mo(b)+1) for j in range(n+1))
assert all(ym(a,b,n)==(yn(mo(a))*prod(real(mo(a))+1+i for i in range(n)) if a==b else 0) for a in range(9) for b in range(9) for n in range(3))
@table(5)
def ypi(m:Nat)->Real:
    return yn(m)*sqrt(pi)**3
def J0(m:Nat,p:Real,t:Real,s:Real)->Real:
    return exp(t*t/p-s)/sqrt(p)**(2*m+3)
def JJ(m:Nat,A0:Real,A1:Real,A:Real,B0:Real,B1:Real,B:Real,p:Real,t:Real,s:Real)->Real:
    h=1/(2*p)
    D=2*real(m)+3
    x=t/p-A
    y=t/p-B
    return ypi(m)*J0(m,p,t,s)*((A0+A1*(D*h+x*x))*(B0+B1*(D*h+y*y))+A1*B1*(2*D*h*h+4*h*x*y))
@table(9,9,9)
def c1(n:Nat,k:Nat,j:Nat)->Real:
    return choose(k,j)*gm(k-j)*gm(n+j)
@table(9,9,9,9,9)
def c2(n:Nat,k:Nat,u:Nat,v:Nat,j:Nat)->Real:
    return sum(c1(n,u,x)*c1(k,v,y) if x+y==j else 0 for x in range(u+1) for y in range(v+1))
@table(9,9,9,9,9)
def c4(a:Nat,b:Nat,c:Nat,d:Nat,j:Nat)->Real:
    return sum(yc(a,k)*yc(b,l)*sum(yc(c,u)*yc(d,v)*c2(k+l,mo(a)-k+(mo(b)-l),u+v,mo(c)-u+(mo(d)-v),j) for u in range(mo(c)+1) for v in range(mo(d)+1)) for k in range(mo(a)+1) for l in range(mo(b)+1))

def ea(s:Nat,a:Nat)->Real: ...
def ez(s:Nat,a:Nat)->Real: ...
def nP(s:Nat)->Nat: ...
def nC(s:Nat)->Nat: ...
def nA(s:Nat)->Nat: ...
def nK(s:Nat)->Nat: ...
def nM(s:Nat)->Nat: ...
def kc(s:Nat,k:Nat)->Real: ...
def kr(s:Nat,k:Nat)->Real: ...
def cf(s:Nat,i:Nat,a:Nat)->Real: ...
def ang(s:Nat,p:Nat)->Nat: ...
def rad(s:Nat,p:Nat)->Nat: ...
def off(t:Nat,b:Nat)->Nat: ...
def own(t:Nat,x:Nat)->Nat: ...
def sz(t:Nat,b:Nat,i:Nat)->Nat: ...
def tot(t:Nat)->Nat: ...
@table(20,400)
def ex(s:Nat,a:Nat)->Real:
    return exp(ea(s,a))
@table(8,48)
def kb(s:Nat,k:Nat)->Real:
    return abs(kr(s,k))
def Jp(s:Nat,a:Nat,b:Nat,A0:Real,A1:Real,B0:Real,B1:Real,e:Real,Z:Real,f:Real,W:Real)->Real:
    return JJ(s%5,A0,A1,ez(s,a),B0,B1,ez(s,b),ex(s,a)+ex(s,b)+e+f,ex(s,a)*ez(s,a)+ex(s,b)*ez(s,b)+e*Z+f*W,ex(s,a)*ez(s,a)**2+ex(s,b)*ez(s,b)**2+e*Z**2+f*W**2)
@table(20,64,64)
def So(s:Nat,a:Nat,b:Nat)->Real:
    return Jp(s,a,b,1,0,1,0,0,0,0,0)
@table(20,64,64)
def SC(s:Nat,p:Nat,i:Nat)->Real:
    return sum(So(s,p,q)*cf(s,i,q) for q in range(nP(s)))
@table(20,64,64)
def Wg(s:Nat,i:Nat,j:Nat)->Real:
    return sum(cf(s,j,p)*SC(s,p,i) for p in range(nP(s)))-sum(Wg(s,k,j)*Wg(s,k,i)/Wg(s,k,k) for k in range(i))
@table(20,64,64)
def Ug(s:Nat,i:Nat,p:Nat)->Real:
    return (cf(s,i,p)-sum(Wg(s,k,i)/sqrt(Wg(s,k,k))*Ug(s,k,p) for k in range(i)))/sqrt(Wg(s,i,i))
assert all(0<Wg(s,i,i) for s in range(20) for i in range(nC(s)))
assert all(ang(s,p)<9 and rad(s,p)<nC(5*s+mo(ang(s,p))) and all(p==q or ang(s,p)!=ang(s,q) or rad(s,p)!=rad(s,q) for q in range(nM(s))) for s in range(4) for p in range(nM(s)))
@table(4,48,9)
def kw(s:Nat,k:Nat,j:Nat)->Real:
    return kc(s,k)*pi**3*kb(s,k)**j
def rk(s:Nat,n:Nat,u:Nat,j:Nat,p:Real,P:Real,q:Real,Q:Real)->Real:
    x=p*q
    y=p+q
    w=-(x*(P-Q)**2)
    def f(k:Nat)->Real:
        D=x+kb(s,k)*y
        v=kw(s,k,j)*exp(w*kb(s,k)/D)/sqrt(D)**(n+j+3)
        return v if n==u else v*(q+kb(s,k))**((n-u)//2) if n==u+2*((n-u)//2) else v*sqrt(q+kb(s,k))**n/sqrt(q+kb(s,k))**u
    return sum(f(k) for k in range(nK(s)))
@table(4,5,5,64,64)
def pK(s:Nat,m:Nat,n:Nat,a:Nat,b:Nat)->Real:
    return exp(-(ex(5*s+m,a)*ex(5*s+n,b)/(ex(5*s+m,a)+ex(5*s+n,b))*(ez(5*s+m,a)-ez(5*s+n,b))**2))
@table(4,5,5,64,64)
def pP(s:Nat,m:Nat,n:Nat,a:Nat,b:Nat)->Real:
    return (ex(5*s+m,a)*ez(5*s+m,a)+ex(5*s+n,b)*ez(5*s+n,b))/(ex(5*s+m,a)+ex(5*s+n,b))
def raw(s:Nat,m:Nat,n:Nat,u:Nat,v:Nat,j:Nat,a:Nat,b:Nat,c:Nat,d:Nat)->Real:
    return pK(s,m,n,a,b)*pK(s,u,v,c,d)*rk(s,m+n,u+v,j,ex(5*s+m,a)+ex(5*s+n,b),pP(s,m,n,a,b),ex(5*s+u,c)+ex(5*s+v,d),pP(s,u,v,c,d))
def bs(b:Nat)->Nat:
    return b//5625
def bid(s:Nat,m:Nat,n:Nat,u:Nat,v:Nat,j:Nat)->Nat:
    return s*5625+m*1125+n*225+u*45+v*9+j
def m0(b:Nat)->Nat:
    return b//1125%5
def h0(b:Nat)->Nat:
    return 5*bs(b)+m0(b)
def m1(b:Nat)->Nat:
    return b//225%5
def h1(b:Nat)->Nat:
    return 5*bs(b)+m1(b)
def m2(b:Nat)->Nat:
    return b//45%5
def h2(b:Nat)->Nat:
    return 5*bs(b)+m2(b)
def m3(b:Nat)->Nat:
    return b//9%5
def h3(b:Nat)->Nat:
    return 5*bs(b)+m3(b)
def rwf(b:Nat,i:Nat,j:Nat,k:Nat,l:Nat)->Real:
    return raw(bs(b),m0(b),m1(b),m2(b),m3(b),b%9,i,j,k,l)
def can(b:Nat,i:Nat,j:Nat,k:Nat,l:Nat)->Nat:
    return 0 if (m0(b)==m1(b) and i<j) or (m2(b)==m3(b) and k<l) or (m0(b)==m2(b) and m1(b)==m3(b) and i*64+j<k*64+l) else 1
def f0(b:Nat,i:Nat,j:Nat,k:Nat,l:Nat)->Real:
    return rwf(b,i,j,k,l) if can(b,i,j,k,l)==1 else 0
@table(tot(0))
def T0(x:Nat)->Real:
    b=own(0,x//256)
    y=x-off(0,b)
    return f0(b,y//sz(0,b,3)//sz(0,b,2)//sz(0,b,1),y//sz(0,b,3)//sz(0,b,2)%sz(0,b,1),y//sz(0,b,3)%sz(0,b,2),y%sz(0,b,3)) if y//sz(0,b,3)//sz(0,b,2)//sz(0,b,1)<sz(0,b,0) else 0
def g0(b:Nat,i:Nat,j:Nat,k:Nat,l:Nat)->Real:
    B=sz(0,b,1)
    C=sz(0,b,2)
    D=sz(0,b,3)
    x=off(0,b)+(((i*B+j)*C+k)*D+l)
    return T0(x) if own(0,x//256)==b and i<sz(0,b,0) and j<B and k<C and l<D else f0(b,i,j,k,l)
def e0(b:Nat,i:Nat,j:Nat,k:Nat,l:Nat)->Real:
    return g0(b,i,j,k,l) if can(b,i,j,k,l)==1 else rwf(b,i,j,k,l)
def e1(b:Nat,i:Nat,j:Nat,k:Nat,l:Nat)->Real:
    return e0(b,k,l,i,j) if m0(b)==m2(b) and m1(b)==m3(b) and i*64+j<k*64+l else e0(b,i,j,k,l)
def e2(b:Nat,i:Nat,j:Nat,k:Nat,l:Nat)->Real:
    return e1(b,i,j,l,k) if m2(b)==m3(b) and k<l else e1(b,i,j,k,l)
def f1(b:Nat,i:Nat,j:Nat,k:Nat,l:Nat)->Real:
    return e2(b,j,i,k,l) if m0(b)==m1(b) and i<j else e2(b,i,j,k,l)
@table(tot(1))
def T1(x:Nat)->Real:
    b=own(1,x//256)
    y=x-off(1,b)
    return f1(b,y//sz(1,b,3)//sz(1,b,2)//sz(1,b,1),y//sz(1,b,3)//sz(1,b,2)%sz(1,b,1),y//sz(1,b,3)%sz(1,b,2),y%sz(1,b,3)) if y//sz(1,b,3)//sz(1,b,2)//sz(1,b,1)<sz(1,b,0) else 0
def g1(b:Nat,i:Nat,j:Nat,k:Nat,l:Nat)->Real:
    B=sz(1,b,1)
    C=sz(1,b,2)
    D=sz(1,b,3)
    x=off(1,b)+(((i*B+j)*C+k)*D+l)
    return T1(x) if own(1,x//256)==b and i<sz(1,b,0) and j<B and k<C and l<D else f1(b,i,j,k,l)
def f2(b:Nat,i:Nat,j:Nat,k:Nat,l:Nat)->Real:
    s=h3(b)
    return sum(Ug(s,i,a)*g1(b,j,k,l,a) for a in range(nP(s)))
# Left out here: 53 repetitive lines, which define T2, g2, f3, T3, g3, f4, T4, g4, f5, T5, g5.

@table(9,9,9,9,9)
def cz(a:Nat,b:Nat,c:Nat,d:Nat,j:Nat)->Nat:
    return 0 if c4(a,b,c,d,j)==0 else 1
def ch0(s:Nat,a:Nat,i:Nat,b:Nat,k:Nat,c:Nat,u:Nat,d:Nat,v:Nat)->Real:
    return sum(0 if cz(a,b,c,d,j)==0 else c4(a,b,c,d,j)*g5(bid(s,mo(a),mo(b),mo(c),mo(d),j),i,k,u,v) for j in range(mo(c)+mo(d)+1))
def ch1(s:Nat,a:Nat,i:Nat,b:Nat,k:Nat,c:Nat,u:Nat,d:Nat,v:Nat)->Real:
    return ch0(s,c,u,d,v,a,i,b,k) if 6*mo(a)+5*mo(b)<6*mo(c)+5*mo(d) else ch0(s,a,i,b,k,c,u,d,v)
def ch2(s:Nat,a:Nat,i:Nat,b:Nat,k:Nat,c:Nat,u:Nat,d:Nat,v:Nat)->Real:
    return ch1(s,a,i,b,k,d,v,c,u) if c<d else ch1(s,a,i,b,k,c,u,d,v)
def ch3(s:Nat,a:Nat,i:Nat,b:Nat,k:Nat,c:Nat,u:Nat,d:Nat,v:Nat)->Real:
    return ch2(s,b,k,a,i,c,u,d,v) if a<b else ch2(s,a,i,b,k,c,u,d,v)
@table(9,9,9,9)
def lv(a:Nat,b:Nat,c:Nat,d:Nat)->Nat:
    return sum(cz(a,b,c,d,j) for j in range(mo(c)+mo(d)+1))
def chem(s:Nat,p:Nat,q:Nat,r:Nat,t:Nat)->Real:
    return ch3(s,ang(s,p),rad(s,p),ang(s,q),rad(s,q),ang(s,r),rad(s,r),ang(s,t),rad(s,t))
def zc(c:Nat)->Real:
    return real(7 if c==0 else 6 if c==1 else 1)
def zp(g:Nat,c:Nat)->Real:
    return (-0.812 if c==0 else 1.397 if c==1 else -2.692) if g==0 else (1.233 if c==0 else -0.946 if c==1 else -2.959)
def enuc(g:Nat)->Real:
    return 42/2.209+7/1.88+6/4.089 if g==0 else 42/2.179+6/2.013+7/4.192
def k0(s:Nat,a:Nat)->Real:
    return ex(s,a)*(2*real(s%5)+3)
def k1(s:Nat,a:Nat)->Real:
    return -2*ex(s,a)**2

def pm(i:Nat)->Real: ...
def pN()->Nat: ...
def sw()->Real: ...
def eo()->Real: ...
tl=1-112*0.0000002
tu=1+104*0.0000004
def s0(k:Nat)->Real:
    return 1/kb(5,k)/2
def oc(k:Nat,s:Real)->Real:
    return kc(5,k)*sqrt(s0(k)+s0(k))**3/sqrt(s)**3
def PG(s:Nat,c:Real,n:Nat,r:Real,R:Real,k:Nat)->Real:
    return sum((c*kc(s,j) if k==0 else 0) if kb(s,j)==0 else qm_below_gaussian(c*kc(s,j),kb(s,j),n,r,R,k) for j in range(nK(s)))
def P1(r:Real,R:Real,k:Nat)->Real:
    return qm_below_poles(0,1,4,r,R,k)+PG(6,-tu,4,r,R,k)
def P2(s:Nat,r:Real,R:Real,k:Nat)->Real:
    return qm_below_poles(0.0000004,-1,4,r,R,k)+PG(s,tu,4,r,R,k)
def P3(r:Real,R:Real,k:Nat)->Real:
    return qm_below_poles(14*0.0000002,-14,4,r,R,k)+PG(4,-tl,4,r,R,k)+sum(qm_below_gaussian(14*oc(j,s0(j)+(s0(j)+sw())),1/(s0(j)+(s0(j)+sw())),4,r,R,k) for j in range(nK(5)))
def P4(r:Real,R:Real,k:Nat)->Real:
    return qm_below_poles(0,1,2,r,R,k)+PG(5,-1,2,r,R,k)
assert pm(0)==0 and pm(pN())==0 and 0<pN() and 0<sw() and all(0<kb(5,k) and 0<=kc(5,k) for k in range(nK(5)))
assert all(0<=P1(pm(i),pm(i+1),0)+sum(min(0,P1(pm(i),pm(i+1),k+1)) for k in range(4)) for i in range(pN()))
assert all(0<=P2(g+2,pm(i),pm(i+1),0)+sum(min(0,P2(g+2,pm(i),pm(i+1),k+1)) for k in range(4)) for g in range(2) for i in range(pN()))
assert all(eo()<=P3(pm(i),pm(i+1),0)+sum(min(0,P3(pm(i),pm(i+1),k+1)) for k in range(4)) for i in range(pN()))
wN=900000
def wm(i:Nat)->Real:
    x=real(i)/450000-1
    return 0 if i==0 or i==wN else exp(7*x+3*x**7)
def wA(r:Real,R:Real)->Real:
    return PG(0,1,2,r,R,0)+sum(min(0,PG(0,1,2,r,R,k+1)) for k in range(2))
def wB(r:Real,R:Real)->Real:
    return P4(r,R,0)+sum(min(0,P4(r,R,k+1)) for k in range(2))
def wC(a:Real,b:Real)->Real:
    return min(a-0.000001,a*(b+0.001)-1)
assert nK(1)==nK(0) and all(kc(1,k)==kc(0,k) and kb(1,k)==kb(0,k) for k in range(nK(0)))
assert all(0<=wC(wA(wm(i),wm(i+1)),wB(wm(i),wm(i+1))) for i in range(wN))
def ons(g:Nat)->Real:
    return sum(7*kc(5,k)+sum(zc(a)*zc(b)*oc(k,s0(k)+sw()+(s0(k)+sw()))*exp(-(zp(g,a)-zp(g,b))**2/(s0(k)+sw()+(s0(k)+sw()))) for a in range(3) for b in range(3))/2 for k in range(nK(5)))

def rq(l:Nat,i:Nat)->Real: ...
def re(l:Nat,i:Nat)->Real: ...
def rn(l:Nat)->Nat: ...
def rj(l:Nat,k:Nat)->Nat: ...
def rm(i:Nat)->Real: ...
def rN()->Nat: ...
@table(rN())
def vl(i:Nat)->Real:
    return sum(min(kc(4,k)*exp(-kb(4,k)*rm(i)**2),kc(4,k)*exp(-kb(4,k)*rm(i+1)**2)) for k in range(nK(4)))
assert rm(0)==0 and rn(5)==0 and 0<=sum(kc(4,k) if kb(4,k)==0 else min(0,kc(4,k)*exp(-kb(4,k)*rm(rN())**2)) for k in range(nK(4)))
def rs(l:Nat,i:Nat)->Real:
    return (re(l,i)-rq(l,i))/(rm(i+1)-rm(i))
assert all(0<=rq(l,rN()) and all(rm(i)<rm(i+1) and max(rq(l,i)+rq(l,i)**2,re(l,i)+re(l,i)**2)+max(rm(i)*rs(l,i),rm(i+1)*rs(l,i))<=real(l)*(real(l)+1)+2*min(rm(i)**2*vl(i),rm(i+1)**2*vl(i)) and (rq(l,i+1)==re(l,i) or sum(1 if rj(l,k)==i+1 else 0 for k in range(rn(l)))!=0) for i in range(rN())) for l in range(6))
rT=sum((2*l+1)*rn(l) for l in range(5))

def ny(s:Nat)->Nat: ...
def cen(s:Nat,j:Nat)->Nat: ...
def ud(s:Nat,j:Nat,a:Nat)->Real: ...
def vd(s:Nat,j:Nat,a:Nat)->Real: ...
def zd(s:Nat,j:Nat,k:Nat)->Real: ...
def hd(s:Nat,j:Nat,k:Nat)->Real: ...
def dlt()->Real: ...
def NA()->Nat: ...
def NY()->Nat: ...
@table(2,3,48,3,48,4)
def vq(g:Nat,c:Nat,k:Nat,d:Nat,l:Nat,i:Nat)->Real:
    return kc(4,k)*kc(4,l) if i==0 else kb(4,k)+kb(4,l) if i==1 else kb(4,k)*zp(g,c)+kb(4,l)*zp(g,d) if i==2 else kb(4,k)*zp(g,c)**2+kb(4,l)*zp(g,d)**2
def VF(g:Nat,m:Nat,a:Nat,b:Nat,c:Nat,d:Nat)->Real:
    s=5*g+m
    p=ex(s,a)+ex(s,b)
    t=ex(s,a)*ez(s,a)+ex(s,b)*ez(s,b)
    u=ex(s,a)*ez(s,a)**2+ex(s,b)*ez(s,b)**2
    def f(k:Nat,l:Nat)->Real:
        return vq(g,c,k,d,l,0)*J0(m,p+vq(g,c,k,d,l,1),t+vq(g,c,k,d,l,2),u+vq(g,c,k,d,l,3))
    def fw(k:Nat,l:Nat)->Real:
        r=1/(p+vq(g,c,k,d,l,1))
        x=t+vq(g,c,k,d,l,2)
        y=t+vq(g,c,l,d,k,2)
        return vq(g,c,k,d,l,0)*(exp(x*x*r-(u+vq(g,c,k,d,l,3)))+exp(y*y*r-(u+vq(g,c,l,d,k,3))))*sqrt(r)**(2*m+3)
    return ypi(m)*(sum(f(k,k)+2*sum(f(k,l) for l in range(k)) for k in range(nK(4))) if c==d else sum(f(k,k)+sum(fw(k,l) for l in range(k)) for k in range(nK(4))))
@table(2,5,NA(),NA(),3,3)
def VV(g:Nat,m:Nat,a:Nat,b:Nat,c:Nat,d:Nat)->Real:
    return VF(g,m,a,b,c,d) if a<nA(5*g+m) and b<=a and d<=c else 0
def q0(s:Nat,h:Nat,a:Nat)->Real:
    return k0(s,a) if h==0 else 1
def q1(s:Nat,h:Nat,a:Nat)->Real:
    return k1(s,a) if h==0 else 0
def PF(s:Nat,a:Nat,b:Nat,h:Nat,z:Real)->Real:
    p=ex(s,a)+ex(s,b)
    t=ex(s,a)*ez(s,a)+ex(s,b)*ez(s,b)
    u=ex(s,a)*ez(s,a)**2+ex(s,b)*ez(s,b)**2
    A=k0(s,a)
    B=k1(s,a)
    D=(2*real(s%5)+3)/2
    def f(k:Nat)->Real:
        P=p+kb(4,k)
        T=t+kb(4,k)*z
        v=kc(4,k)*J0(s%5,P,T,u+kb(4,k)*z**2)
        return v*(A+B*(D/P+(T/P-ez(s,a))**2)) if h==0 else v
    return ypi(s%5)*sum(f(k) for k in range(nK(4)))
@table(2,5,NA(),NA(),2,3)
def PV(g:Nat,m:Nat,a:Nat,b:Nat,h:Nat,d:Nat)->Real:
    s=5*g+m
    return PF(s,a,b,h,zp(g,d)) if a<nA(s) and b<nA(s) else 0
@table(2,5,4,NA(),4,NA())
def Gr(g:Nat,m:Nat,d:Nat,b:Nat,c:Nat,a:Nat)->Real:
    s=5*g+m
    return Jp(s,a,b,q0(s,c//3,a),q1(s,c//3,a),q0(s,d//3,b),q1(s,d//3,b),0,0,0,0)+(PV(g,m,a,b,c//3,d) if d<3 else 0)+(PV(g,m,b,a,d//3,c) if c<3 else 0)+(VV(g,m,max(a,b),min(a,b),max(c,d),min(c,d)) if c<3 and d<3 else 0) if a<nA(s) and b<nA(s) else 0
def th(c:Nat)->Real:
    return zc(c)/14 if c<3 else 0
def uu(s:Nat,j:Nat,a:Nat)->Real:
    return (Ug(s,j,a) if a<nP(s) else 0) if j<nC(s) else ud(s,j,a)
def xb(s:Nat,j:Nat,c:Nat,a:Nat)->Real:
    return uu(s,j,a) if c==cen(s,j) else 0
@table(10,5,NY(),4,NA())
def XC(s:Nat,t:Nat,j:Nat,c:Nat,a:Nat)->Real:
    return (vd(s,j,a) if c==3 else 0) if t==0 else (uu(s,j,a) if c==3 else 0) if t==1 else sum(zd(s,j,k)*xb(s,k,c,a) for k in range(ny(s)))-th(c)*vd(s,j,a) if t==2 else xb(s,j,c,a) if t==3 else th(c)*vd(s,j,a)
@table(2,5,3,NY(),4,NA())
def XG(g:Nat,m:Nat,t:Nat,j:Nat,d:Nat,b:Nat)->Real:
    return sum(XC(5*g+m,t,j,c,a)*Gr(g,m,d,b,c,a) for c in range(4) for a in range(nA(5*g+m))) if j<ny(5*g+m) and b<nA(5*g+m) else 0
def IP(g:Nat,m:Nat,t:Nat,u:Nat,j:Nat,k:Nat)->Real:
    return sum(XG(g,m,t,j,d,b)*XC(5*g+m,u,k,d,b) for d in range(4) for b in range(nA(5*g+m)))
@table(2,5,NY(),NY())
def IB(g:Nat,m:Nat,j:Nat,k:Nat)->Real:
    return (real(1) if j==k else 0)-IP(g,m,0,3,j,k)
def OM(g:Nat,m:Nat,i:Nat,j:Nat)->Real:
    return 2*zd(5*g+m,i,j)-IP(g,m,0,4,i,j)-sum(th(cen(5*g+m,k))*(IB(g,m,i,k)*IB(g,m,j,k)) for k in range(ny(5*g+m)))-(1/dlt())*IP(g,m,2,2,i,j)
assert 0<dlt() and all(nP(s)<=nA(s) and nC(s)<=ny(s) and all(cen(s,j)==3 for j in range(nC(s))) for s in range(10))
assert all(nM(g)==sum(nC(5*g+mo(a)) for a in range(9)) and all(rT<=sum(1 if cen(5*g+mo(a),j)==c else 0 for a in range(9) for j in range(ny(5*g+mo(a)))) for c in range(3)) for g in range(2))
assert all(psd(ny(5*g+m),lambda i,j:-IP(g,m,1,3,i,j)-(real(1) if i==j else 0) if cen(5*g+m,i)==c and cen(5*g+m,j)==c else real(1) if i==j else 0) for g in range(2) for m in range(5) for c in range(3))
assert all(psd(ny(5*g+m),lambda i,j:OM(g,m,i,j)-(hd(5*g+m,i,j) if i<nC(5*g+m) and j<nC(5*g+m) else 0)) for g in range(2) for m in range(5))
def hh(g:Nat,p:Nat,q:Nat)->Real:
    return hd(5*g+mo(ang(g,p)),rad(g,p),rad(g,q)) if ang(g,p)==ang(g,q) else 0

def fd(x:Nat)->Real: ...
def fs(b:Nat,i:Nat)->Real: ...
def fo(b:Nat)->Nat: ...
def fr(b:Nat)->Nat: ...
def gt(g:Nat,h:Nat,b:Nat)->Nat: ...
def pt(g:Nat,b:Nat)->Nat: ...
def nn(t:Nat)->Nat: ...
def nb()->Nat: ...
def nt()->Nat: ...
def ns(k:Nat,a:Nat,b:Nat)->Nat: ...
def vb(k:Nat,a:Nat,b:Nat,c:Nat)->Nat: ...
def vp(g:Nat,k:Nat,p:Nat,q:Nat,a:Nat)->Nat: ...
def vv(g:Nat,k:Nat,p:Nat,q:Nat,a:Nat)->Real: ...
def ee(t:Nat,i:Nat)->Real: ...
def fp(t:Nat,i:Nat,a:Nat)->Nat: ...
def fq(t:Nat,i:Nat,a:Nat)->Nat: ...
def fv(t:Nat,i:Nat,a:Nat)->Real: ...
def fn(t:Nat,i:Nat)->Nat: ...
def tg(t:Nat)->Nat: ...
def sc(t:Nat,i:Nat)->Real: ...
def ck(g:Nat,h:Nat,p:Nat,q:Nat)->Real: ...
def nu(g:Nat)->Real: ...
def xs()->Real: ...
def f6(b:Nat,i:Nat,j:Nat,k:Nat,l:Nat)->Real:
    u=fo(b)+k*fr(b)
    v=fo(b)+l*fr(b)
    return fs(b,k)*fs(b,l)*sum(fd(u+r)*fd(v+r) for r in range(fr(b))) if l<=k else 0
@table(tot(6))
def T6(x:Nat)->Real:
    b=own(6,x//256)
    y=x-off(6,b)
    return f6(b,y//sz(6,b,3)//sz(6,b,2)//sz(6,b,1),y//sz(6,b,3)//sz(6,b,2)%sz(6,b,1),y//sz(6,b,3)%sz(6,b,2),y%sz(6,b,3)) if y//sz(6,b,3)//sz(6,b,2)//sz(6,b,1)<sz(6,b,0) else 0
def g6(b:Nat,i:Nat,j:Nat,k:Nat,l:Nat)->Real:
    B=sz(6,b,1)
    C=sz(6,b,2)
    D=sz(6,b,3)
    x=off(6,b)+(((i*B+j)*C+k)*D+l)
    return T6(x) if own(6,x//256)==b and i<sz(6,b,0) and j<B and k<C and l<D else f6(b,i,j,k,l)
def Yb(b:Nat,i:Nat,j:Nat)->Real:
    return g6(b,0,0,max(i,j),min(i,j))
def YG(g:Nat,h:Nat,p:Nat,q:Nat,r:Nat,s:Nat)->Real:
    A=ang(g,p)
    B=ang(g,q)
    C=ang(g,r)
    D=ang(g,s)
    return sum(vv(g,1,p,q,a)*vv(g,1,r,s,c)*Yb(gt(g,h,vb(1,A,B,a)),vp(g,1,p,q,a),vp(g,1,r,s,c)) if vb(1,A,B,a)==vb(1,C,D,c) else 0 for a in range(ns(1,A,B)) for c in range(ns(1,C,D)))
def Ck(g:Nat,h:Nat,p:Nat,q:Nat)->Real:
    return ck(g,h,p,q) if ang(g,p)==ang(g,q) else 0
def ZZ(g:Nat,p:Nat,q:Nat,r:Nat,s:Nat)->Real:
    return YG(g,0,p,r,s,q)-YG(g,1,p,r,s,q)-2*YG(g,1,p,s,r,q)+(Ck(g,1,p,r)-Ck(g,0,p,r)+(nu(g) if p==r else 0) if q==s else 0)
def XX(g:Nat,p:Nat,q:Nat,r:Nat,s:Nat)->Real:
    return ZZ(g,p,q,r,s)+ZZ(g,q,p,s,r)
def f7(b:Nat,i:Nat,j:Nat,k:Nat,l:Nat)->Real:
    return fv(b,k,4)*sum(fv(b,l,a)*(chem(tg(b),fp(b,k,0),fp(b,l,a),fq(b,k,0),fq(b,l,a)) if j==0 else XX(tg(b),fp(b,k,0),fq(b,k,0),fp(b,l,a),fq(b,l,a))) for a in range(fn(b,l))) if l<=k else 0
@table(tot(7))
def T7(x:Nat)->Real:
    b=own(7,x//256)
    y=x-off(7,b)
    return f7(b,y//sz(7,b,3)//sz(7,b,2)//sz(7,b,1),y//sz(7,b,3)//sz(7,b,2)%sz(7,b,1),y//sz(7,b,3)%sz(7,b,2),y%sz(7,b,3)) if y//sz(7,b,3)//sz(7,b,2)//sz(7,b,1)<sz(7,b,0) else 0
def g7(b:Nat,i:Nat,j:Nat,k:Nat,l:Nat)->Real:
    B=sz(7,b,1)
    C=sz(7,b,2)
    D=sz(7,b,3)
    x=off(7,b)+(((i*B+j)*C+k)*D+l)
    return T7(x) if own(7,x//256)==b and i<sz(7,b,0) and j<B and k<C and l<D else f7(b,i,j,k,l)
def Pb(h:Nat,t:Nat,i:Nat,j:Nat)->Real:
    return (ee(t,i) if i==j else 0) if h==2 else g7(t,0,h,max(i,j),min(i,j))
def XP(g:Nat,h:Nat,p:Nat,q:Nat,r:Nat,s:Nat)->Real:
    A=ang(g,p)
    B=ang(g,q)
    C=ang(g,r)
    D=ang(g,s)
    return sum(vv(g,0,p,q,a)*vv(g,0,r,s,c)*Pb(h,pt(g,vb(0,A,B,a)),vp(g,0,p,q,a),vp(g,0,r,s,c)) if vb(0,A,B,a)==vb(0,C,D,c) else 0 for a in range(ns(0,A,B)) for c in range(ns(0,C,D)))
def cm(k:Nat,a:Nat,b:Nat,c:Nat,d:Nat)->Nat:
    return sum(1 if vb(k,a,b,u)==vb(k,c,d,v) else 0 for u in range(ns(k,a,b)) for v in range(ns(k,c,d)))
def zl(a:Nat,b:Nat,c:Nat,d:Nat)->Nat:
    return cm(1,a,c,d,b)+cm(1,a,d,c,b)+(1 if a==c and b==d else 0)
@table(9,9,9,9)
def live(a:Nat,b:Nat,c:Nat,d:Nat)->Nat:
    return cm(0,a,b,c,d)+lv(a,c,b,d)+zl(a,b,c,d)+zl(b,a,d,c)
tiny=0.00000000000001
def Pe(h:Nat,t:Nat,i:Nat,j:Nat)->Real:
    return Pb(h,t,i,j)+tiny*40000*Pb(2,t,i,j)
def rd(x:Real,n:Nat,h:Nat,k:Nat)->Nat:
    return n if k==0 else rd(x,n+h if n+h<x else n,h//2,k-1)
@table(tot(8))
def Wn(x:Nat)->Nat:
    t=own(8,x//256)
    i=(x-off(8,t))//nn(t)
    j=(x-off(8,t))%nn(t)
    return rd(sc(t,i)*Pb(0,t,i,j)*sc(t,j)+33554432+1/(pi-1.14)+(28 if i==j else 0),0,33554432,26) if i<nn(t) else 0
@table(tot(8))
def Xn(x:Nat)->Nat:
    t=own(8,x//256)
    i=(x-off(8,t))//nn(t)
    j=(x-off(8,t))%nn(t)
    return rd(Pb(1,t,i,j)/(ee(t,i)*sc(t,i)*ee(t,j)*sc(t,j)*xs())+134217728+1/(pi-1.14)+(28 if i==j else 0),0,134217728,28) if i<nn(t) else 0
def ro(t:Nat,i:Nat)->Nat:
    return off(8,t)+i*nn(t)
@table(nt(),2500)
def rW(t:Nat,i:Nat)->Nat:
    return sum(Wn(ro(t,i)+k) for k in range(nn(t))) if i<nn(t) else 0
@table(nt(),2500)
def rX(t:Nat,i:Nat)->Nat:
    return sum(Xn(ro(t,i)+k) for k in range(nn(t))) if i<nn(t) else 0
def SF(t:Nat,i:Nat,j:Nat)->Nat:
    u=ro(t,i)
    v=ro(t,j)
    return sum(Wn(u+k)*Xn(v+k) for k in range(nn(t)))
@table(tot(8))
def Sn(x:Nat)->Nat:
    t=own(8,x//256)
    return SF(t,(x-off(8,t))//nn(t),(x-off(8,t))%nn(t)) if (x-off(8,t))//nn(t)<nn(t) else 0
@table(tot(8))
def Pn(x:Nat)->Nat:
    t=own(8,x//256)
    i=(x-off(8,t))//nn(t)
    j=(x-off(8,t))%nn(t)
    return (Sn(x)+4503599627370496*(nn(t)//2)+36028797018963968)-134217728*rW(t,i)+4503599627370496*(nn(t)-nn(t)//2)-33554432*rX(t,j) if i<nn(t) else 0
@table(nt(),2500)
def rP(t:Nat,i:Nat)->Real:
    return sum(real(Pn(ro(t,i)+k)) for k in range(nn(t))) if i<nn(t) else 0
def wi(t:Nat,i:Nat,j:Nat)->Real:
    return real(Wn(ro(t,i)+j))-33554432
def xi(t:Nat,i:Nat,j:Nat)->Real:
    return real(Xn(ro(t,i)+j))-134217728
def QQ(t:Nat,i:Nat,j:Nat)->Real:
    u=ro(t,i)
    v=ro(t,j)
    return real(sum(Pn(u+k)%268435456*Wn(v+k) for k in range(nn(t))))+268435456*real(sum(Pn(u+k)//268435456*Wn(v+k) for k in range(nn(t))))-33554432*rP(t,i)-36028797018963968*(real(rW(t,j))-33554432*real(nn(t)))
assert all(sc(t,i)>0 and ee(t,i)>0 and all(own(8,(ro(t,i)+j)//256)==t and xi(t,i,j)==xi(t,j,i) and real(Pn(ro(t,i)+j))-36028797018963968==real(Sn(ro(t,i)+j))-134217728*real(rW(t,i))-33554432*(real(rX(t,j))-134217728*real(nn(t))) for j in range(nn(t))) for t in range(nt()) for i in range(nn(t)))
assert all(psd(nn(t),lambda i,j:wi(t,i,j)-sc(t,i)*Pe(0,t,i,j)*sc(t,j)) and psd(nn(t),lambda i,j:ee(t,i)*sc(t,i)*(xs()*xi(t,i,j))*(ee(t,j)*sc(t,j))-Pe(1,t,i,j)) and psd(nn(t),lambda i,j:wi(t,i,j)-xs()*(QQ(t,i,j) if i==j else 2*QQ(t,i,j) if j<i else 0)-(real(1) if i==j else 0)) for t in range(nt()))
assert all(nM(g)<=200 and sum(nn(pt(g,b)) for b in range(nb()))==nM(g)*nM(g) and all(pt(g,b)<nt() for b in range(nb())) and all(vb(0,ang(g,p),ang(g,q),a)<nb() and vp(g,0,p,q,a)<nn(pt(g,vb(0,ang(g,p),ang(g,q),a))) for p in range(nM(g)) for q in range(nM(g)) for a in range(ns(0,ang(g,p),ang(g,q)))) for g in range(2))
assert all(live(ang(g,p),ang(g,q),ang(g,r),ang(g,s))==0 or (XP(g,2,p,q,r,s)==(real(1) if p==r and q==s else 0) and abs(chem(g,p,r,q,s)-XP(g,0,p,q,r,s))<=tiny and abs(XX(g,p,q,r,s)-XP(g,1,p,q,r,s))<=tiny) for g in range(2) for p in range(nM(g)) for q in range(nM(g)) for r in range(nM(g)) for s in range(nM(g)))

def trK(g:Nat)->Real:
    return sum(Ck(g,1,p,p) for p in range(nM(g)))
def OO(g:Nat,p:Nat,r:Nat)->Real:
    return sum(YG(g,0,p,q,r,q)+3*YG(g,1,p,q,r,q) for q in range(nM(g)))+YG(g,0,p,r,nM(g),nM(g))+YG(g,0,nM(g),nM(g),p,r)+13*(Ck(g,0,p,r)-Ck(g,1,p,r))-Ck(g,2,p,r)-(2*trK(g)+26*nu(g) if p==r else 0)
def cst(g:Nat)->Real:
    return YG(g,0,nM(g),nM(g),nM(g),nM(g))+28*trK(g)+182*nu(g)+2*sum(Ck(g,2,p,p) for p in range(nM(g)))
assert all(0<=nu(g) and psd(nM(g),lambda p,q:Ck(g,2,p,q)) and psd(nM(g),lambda p,q:Ck(g,0,p,q)) and psd(nM(g),lambda p,q:Ck(g,1,p,q)) and psd(nM(g),lambda p,q:tl*hh(g,p,q)-OO(g,p,q)) for g in range(2))
def low(g:Nat)->Real:
    return enuc(g)-ons(g)-0.091+14*(eo()-tl*dlt())-cst(g)

def td(g:Nat,i:Nat,j:Nat,a:Nat,b:Nat)->Real: ...
def nV(g:Nat)->Nat: ...
def NV()->Nat: ...
@table(2,NV(),NV(),7,7)
def Ta(g:Nat,a:Nat,b:Nat,i:Nat,j:Nat)->Real:
    return td(g,i,j,a,b)+td(g,j,i,b,a)
@table(2,NV(),NV(),7,7)
def Ua(g:Nat,a:Nat,b:Nat,i:Nat,j:Nat)->Real:
    return 2*Ta(g,a,b,i,j)-Ta(g,b,a,i,j)
def Rv(g:Nat,a:Nat,b:Nat,c:Nat,d:Nat)->Real:
    return 2*sum(Ta(g,a,b,i,j)*Ua(g,c,d,i,j) for i in range(7) for j in range(7))
def Ro(g:Nat,i:Nat,j:Nat,k:Nat,l:Nat)->Real:
    return sum(Ta(g,a,b,i,j)*Ua(g,a,b,k,l)+Ta(g,b,a,i,j)*Ua(g,b,a,k,l) for a in range(nV(g)) for b in range(nV(g)))
def Rm(g:Nat,a:Nat,i:Nat,b:Nat,j:Nat)->Real:
    return 2*sum(Ta(g,a,c,i,k)*Ua(g,b,c,j,k)+Ta(g,c,a,i,k)*Ua(g,c,b,j,k) for k in range(7) for c in range(nV(g)))
def Rx(g:Nat,a:Nat,i:Nat,b:Nat,j:Nat)->Real:
    return 2*sum(Ua(g,a,c,i,k)*Ua(g,b,c,j,k) for k in range(7) for c in range(nV(g)))
@table(2,NV(),NV())
def Gv(g:Nat,a:Nat,b:Nat)->Real:
    return (sum(Rm(g,a,k,b,k) for k in range(7))+sum(Rv(g,a,c,b,c) for c in range(nV(g))))/3
@table(2,7,7)
def Go(g:Nat,i:Nat,j:Nat)->Real:
    return (sum(Ro(g,i,k,j,k) for k in range(7))+sum(Rm(g,c,i,c,j) for c in range(nV(g))))/3
@table(2)
def Nm(g:Nat)->Real:
    return 1+(sum(Go(g,k,k) for k in range(7))+sum(Gv(g,c,c) for c in range(nV(g))))/4
def de(p:Nat,q:Nat)->Real:
    return real(1) if p==q else 0
def D1(g:Nat,p:Nat,q:Nat)->Real:
    return (2*de(p,q)*Nm(g)-Go(g,q,p) if q<7 else 0) if p<7 else 0 if q<7 else Gv(g,p-7,q-7)
def Do(g:Nat,p:Nat,q:Nat,r:Nat,s:Nat)->Real:
    return (4*de(p,r)*de(q,s)-2*de(p,s)*de(q,r))*Nm(g)-2*de(p,r)*Go(g,s,q)-2*de(q,s)*Go(g,r,p)+de(p,s)*Go(g,r,q)+de(q,r)*Go(g,s,p)+Ro(g,s,r,q,p)
def Dm(g:Nat,a:Nat,i:Nat,b:Nat,j:Nat)->Real:
    return 2*de(i,j)*Gv(g,a,b)-Rm(g,a,j,b,i)
def Dx(g:Nat,a:Nat,i:Nat,j:Nat,b:Nat)->Real:
    return Rx(g,a,j,b,i)-de(i,j)*Gv(g,a,b)
def Dv(g:Nat,a:Nat,i:Nat,r:Nat,s:Nat)->Real:
    return (0 if s<7 else Dx(g,a,i,r,s-7)) if r<7 else Dm(g,a,i,r-7,s) if s<7 else 0
def D2(g:Nat,p:Nat,q:Nat,r:Nat,s:Nat)->Real:
    return (((Do(g,p,q,r,s) if s<7 else 0) if r<7 else 0 if s<7 else -2*Ua(g,s-7,r-7,q,p)) if q<7 else Dv(g,q-7,p,s,r)) if p<7 else Dv(g,p-7,q,r,s) if q<7 else (-2*Ua(g,q-7,p-7,s,r) if s<7 else 0) if r<7 else 0 if s<7 else Rv(g,p-7,q-7,r-7,s-7)
@table(2,5,64,64)
def hp0(g:Nat,m:Nat,a:Nat,b:Nat)->Real:
    s=5*(g+2)+m
    return Jp(s,a,b,k0(s,a),k1(s,a),1,0,0,0,0,0)+sum(-zc(c)*kc(6,k)*Jp(s,a,b,1,0,1,0,kb(6,k),zp(g,c),0,0) for c in range(3) for k in range(nK(6)))
def hu(g:Nat,p:Nat,q:Nat)->Real:
    m=mo(ang(g+2,p))
    s=5*(g+2)+m
    return sum(Ug(s,rad(g+2,p),a)*hp0(g,m,a,b)*Ug(s,rad(g+2,q),b) for a in range(nP(s)) for b in range(nP(s))) if ang(g+2,p)==ang(g+2,q) else 0
def Eu(g:Nat)->Real:
    n=nM(g+2)
    return sum(hu(g,p,q)*D1(g,p,q) for p in range(n) for q in range(n))+sum(0 if lv(ang(g+2,p),ang(g+2,q),ang(g+2,r),ang(g+2,s))==0 else chem(g+2,p,q,r,s)*D2(g,p,r,q,s) for p in range(n) for q in range(n) for r in range(n) for s in range(n))/2
def upp(g:Nat)->Real:
    return enuc(g)+tu*Eu(g)/Nm(g)
assert all(nM(g+2)==7+nV(g) and 0<Nm(g) for g in range(2))

assert -0.780625<=show(low(0))-show(upp(1)) and show(upp(0))-show(low(1))<0.838265
```

The certificate's arrays, by value or by size: ea: 20 × 400; ez: 20 × 400; nP = [54, 32, 19, 10, 5, 54, 32, 19, 10, 5, 38, 21, 10, 5, 1, 38, 21, 10, 5, 1]; nC = [44, 24, 12, 6, 2, 44, 24, 12, 6, 2, 30, 17, 9, 4, 1, 30, 17, 9, 4, 1]; nA = [310, 160, 85, 42, 22, 310, 160, 85, 42, 22, 38, 21, 10, 5, 1, 38, 21, 10, 5, 1]; nM = [132, 132, 92, 92]; cf: 20 × 64 × 64; NA = 310; NY = 98; nK = [11, 11, 18, 18, 31, 6, 41, 6]; kc: 8 × 48; kr: 8 × 48; sw = 1.05; eo = -0.07634004261697883; dlt = 0.125; pm: 40002; pN = 40001; rq: 6 × 24198; re: 6 × 24197; rn = [6, 5, 4, 2, 1, 0]; rj: 6 × 6; rm: 24198; rN = 24197; ny = [98, 60, 33, 15, 5, 98, 60, 33, 15, 5]; cen: 10 × 98; ud: 10 × 98 × 310; vd: 10 × 98 × 310; zd: 10 × 98 × 98; hd: 10 × 44 × 44; ang: 4 × 200; rad: 4 × 132; td: 2 × 7 × 7 × 85 × 85; nV = [85, 85]; NV = 85; ns: 2 × 9 × 9; vb: 2 × 9 × 9 × 4; vp: 2 × 2 × 133 × 133 × 4; vv: 2 × 2 × 133 × 133 × 4; pt: 2 × 36; gt: 2 × 2 × 16; nb = 36; nt = 40; nn: 40; tg: 40; ee: 40 × 1428; fs: 37 × 1305; fr: 37; fo: 38; fd: 2055026; fp: 40 × 1428 × 4; fq: 40 × 1428 × 4; fn: 40 × 1428; fv: 40 × 1428 × 5; sc: 40 × 1428; xs = 1.6998792068519435e-13; nu = [0.08900497873594423, 0.09222914893858196]; ck: 2 × 3 × 132 × 132; off: 9 × 22500; sz: 9 × 22500 × 4; own: 9 × 247600; tot = [63385600, 63385600, 50239488, 38535680, 29794816, 22157824, 17519872, 43528192, 21766656].

The calls to `show` printed:

```text
[-93.30030461690040820881263 +/- 2.99e-24]
[-94.08092892458889373272515 +/- 4.47e-24]
[-94.11503470380941530581269 +/- 2.66e-24]
[-93.27677104145194061745497 +/- 4.03e-24]
```

## Proof

Comments that start with `-->` or `/->` are Lean's own output: what is new in the first goal and its hypotheses before the next tactic, apart from very long entries. In them, … is a subterm that hasn't changed since that goal or hypothesis was last shown.

```lean
-- Left out here: 1351 repetitive declarations (Config, unit, unitOf, …, gm1).
section
noncomputable section
namespace HC
open QM Numerics Finset Real
lemma gm2 (n : ℕ) : gm (n+2) = (n+1)/2*gm n := by rw [gm]; simp; left; ring
lemma ipow {p : ℝ} (hp : 0 < p) (n : ℕ) : Integrable fun x : ℝ => x^n * exp (-p*x^2) := by
  simpa using integrable_rpow_mul_exp_neg_mul_sq hp (s := n) (by linarith [n.cast_nonneg (α := ℝ)])
lemma mom {p : ℝ} (hp : 0 < p) (n : ℕ) : ∫ x : ℝ, x^n * exp (-p*x^2) = √π * gm n / √p^(n+1) := by
  have R (k : ℕ) : k * (∫ x : ℝ, x^(k-1) * exp (-p*x^2)) - 2*p*∫ x : ℝ, x^(k+1) * exp (-p*x^2) = 0 := by
    rw [← integral_const_mul, ← integral_const_mul, ← integral_sub ((ipow hp _).const_mul _) ((ipow hp _).const_mul _)]
    --> ⊢ ∫ (a : ℝ), ↑k * (a ^ (k - 1) * rexp (-p * a ^ 2)) - 2 * p * (a ^ (k + 1) * rexp (-p * a ^ 2)) = 0
    refine integral_eq_zero_of_hasDerivAt_of_integrable (fun x => ?_) (((ipow hp _).const_mul _).sub ((ipow hp _).const_mul _)) (ipow hp k)
    --> x : ℝ
    --> ⊢ HasDerivAt (fun x => x ^ k * rexp (-p * x ^ 2)) (↑k * (x ^ (k - 1) * rexp (-p * x ^ 2)) - 2 * p * (x ^ (k + 1) * rexp (-p * x ^ 2))) x
    exact ((hasDerivAt_pow k x).mul ((hasDerivAt_pow 2 x).const_mul (-p)).exp).congr_deriv (by simp; /-> ⊢ ↑k * x ^ (k - 1) * rexp (-(p * x ^ 2)) + -(x ^ k * (rexp (-(p * x ^ 2)) * (p * (2 * x)))) = ↑k * (x ^ (k - 1) * rexp (-(p * x ^ 2))) - 2 * p * (x ^ (k + 1) * rexp (-(p * x ^ 2))) -/ ring)
  induction n using Nat.twoStepInduction with
  --> ⊢ ∫ (x : ℝ), x ^ 0 * rexp (-p * x ^ 2) = √π * gm 0 / √p ^ (0 + 1)
  | zero => simp only [pow_zero, one_mul, integral_gaussian, gm0]; /-> ⊢ √(π / p) = √π * 1 / √p ^ (0 + 1) -/ simp [sqrt_div pi_pos.le]
  --> ⊢ ∫ (x : ℝ), x ^ 1 * rexp (-p * x ^ 2) = √π * gm 1 / √p ^ (1 + 1)
  | one => simpa [gm1, hp.ne'] using R 0
  | more n h _ =>
    --> h : ∫ (x : ℝ), x ^ n * rexp (-p * x ^ 2) = √π * gm n / √p ^ (n + 1)
    --> a✝ : ∫ (x : ℝ), x ^ (n + 1) * rexp (-p * x ^ 2) = √π * gm (n + 1) / √p ^ (n + 1 + 1)
    --> ⊢ ∫ (x : ℝ), x ^ (n + 2) * rexp (-p * x ^ 2) = √π * gm (n + 2) / √p ^ (n + 2 + 1)
    have := R (n+1)
    --> this : (↑(n + 1) * ∫ (x : ℝ), x ^ (n + 1 - 1) * rexp (-p * x ^ 2)) - 2 * p * ∫ (x : ℝ), x ^ (n + 1 + 1) * rexp (-p * x ^ 2) = 0
    rw [Nat.add_sub_cancel, h] at this
    --> this : ↑(n + 1) * (√π * gm n / √p ^ (n + 1)) - 2 * p * ∫ (x : ℝ), x ^ (n + 1 + 1) * rexp (-p * x ^ 2) = 0
    apply mul_left_cancel₀ (show 2*p ≠ 0 by positivity)
    --> ⊢ 2 * p * ∫ (x : ℝ), x ^ (n + 2) * rexp (-p * x ^ 2) = 2 * p * (√π * gm (n + 2) / √p ^ (n + 2 + 1))
    rw [← sub_eq_zero.1 this, gm2, show n+2+1 = n+1+2 from rfl, pow_add _ (n+1) 2, sq_sqrt hp.le]
    --> ⊢ ↑(n + 1) * (√π * gm n / √p ^ (n + 1)) = 2 * p * (√π * ((↑n + 1) / 2 * gm n) / (√p ^ (n + 1) * p))
    push_cast; /-> ⊢ (↑n + 1) * (√π * gm n / √p ^ (n + 1)) = 2 * p * (√π * ((↑n + 1) / 2 * gm n) / (√p ^ (n + 1) * p)) -/ field_simp
lemma momc {p : ℝ} (hp : 0 < p) (P : ℝ) (n : ℕ) : ∫ x : ℝ, (x-P)^n * exp (-p*(x-P)^2) = √π * gm n / √p^(n+1) := by
  rw [← mom hp, integral_sub_right_eq_self (fun x : ℝ => x^n * exp (-p*x^2))]
lemma moms {p : ℝ} (hp : 0 < p) (P : ℝ) (n : ℕ) : ∫ x : ℝ, x^n * exp (-p*(x-P)^2) =
    ∑ j ∈ range (n+1), P^j * n.choose j * (√π * gm (n-j) / √p^(n-j+1)) := by
  rw [← integral_add_left_eq_self _ P]
  --> ⊢ ∫ (x : ℝ), (P + x) ^ n * rexp (-p * (P + x - P) ^ 2) ∂volume = …
  simp only [← mom hp, ← integral_const_mul]
  --> ⊢ … = ∑ x ∈ range (n + 1), ∫ (a : ℝ), P ^ x * ↑(n.choose x) * (a ^ (n - x) * rexp (-p * a ^ 2))
  rw [← integral_finsetSum _ fun _ _ => (ipow hp _).const_mul _]
  --> ⊢ … = ∫ (a : ℝ), ∑ i ∈ range (n + 1), P ^ i * ↑(n.choose i) * (a ^ (n - i) * rexp (-p * a ^ 2))
  congr 1; ext x; rw [add_sub_cancel_left, add_pow, sum_mul]; /-> x : ℝ  ⊢ ∑ i ∈ range (n + 1), P ^ i * x ^ (n - i) * ↑(n.choose i) * rexp (-p * x ^ 2) = ∑ i ∈ range (n + 1), P ^ i * ↑(n.choose i) * (x ^ (n - i) * rexp (-p * x ^ 2)) -/ exact sum_congr rfl fun _ _ => by ring
def DD (p q b : ℝ) := p*q+b*(p+q)
lemma mom2 {p q b : ℝ} (hp : 0 < p) (hq : 0 < q) (hb : 0 ≤ b) (n k : ℕ) :
    ∫ x : ℝ, ∫ y : ℝ, x^n*y^k*exp (-p*x^2-q*y^2-b*(x-y)^2) =
    ∑ j ∈ range (k+1), π * c1 n k j * b^j * √(q+b)^n / √(q+b)^k / √(DD p q b)^(n+j+1) := by
  have hD : 0 < DD p q b := by unfold DD; /-> ⊢ 0 < p * q + b * (p + q) -/ positivity
  have hu : 0 < q+b := by positivity
  have hw := div_pos hD hu
  --> hw : 0 < DD p q b / (q + b)
  have e (x y : ℝ) : x^n*y^k*exp (-p*x^2-q*y^2-b*(x-y)^2) = x^n*exp (-(DD p q b/(q+b))*x^2) * (y^k*exp (-(q+b)*(y-b/(q+b)*x)^2)) := by
    rw [mul_mul_mul_comm, ← exp_add]; congr 2; unfold DD; field_simp; /-> ⊢ (-(p * x ^ 2) - q * y ^ 2 - b * (x - y) ^ 2) * (q + b) = -(x ^ 2 * (p * q + b * (p + q))) + -(y * (q + b) - x * b) ^ 2 -/ ring
  have e2 (x : ℝ) (j : ℕ) (E A B : ℝ) : x^n*E*((b/(q+b)*x)^j*A*B) = (b/(q+b))^j*A*B*(x^(n+j)*E) := by rw [mul_pow]; /-> ⊢ x ^ n * E * ((b / (q + b)) ^ j * x ^ j * A * B) = (b / (q + b)) ^ j * A * B * (x ^ (n + j) * E) -/ ring
  simp only [e, integral_const_mul, moms hu, mul_sum, e2]
  --> ⊢ ∫ (x : ℝ), ∑ x_1 ∈ range (k + 1), (b / (q + b)) ^ x_1 * ↑(k.choose x_1) * (√π * gm (k - x_1) / √(q + b) ^ (k - x_1 + 1)) * (x ^ (n + x_1) * rexp (-(DD p q b / (q + b)) * x ^ 2)) = …
  rw [integral_finsetSum _ fun _ _ => (ipow hw _).const_mul _]
  --> ⊢ ∑ i ∈ range (k + 1), ∫ (a : ℝ), (b / (q + b)) ^ i * ↑(k.choose i) * (√π * gm (k - i) / √(q + b) ^ (k - i + 1)) * (a ^ (n + i) * rexp (-(DD p q b / (q + b)) * a ^ 2)) = …
  refine sum_congr rfl fun j hj => ?_
  --> j : ℕ;  hj : j ∈ range (k + 1)
  --> ⊢ ∫ (a : ℝ), (b / (q + b)) ^ j * ↑(k.choose j) * (√π * gm (k - j) / √(q + b) ^ (k - j + 1)) * (a ^ (n + j) * …) = …
  obtain ⟨d, rfl⟩ := Nat.exists_eq_add_of_le (mem_range_succ_iff.1 hj)
  --> d : ℕ;  e : ∀ (x y : ℝ), x ^ n * y ^ (j + d) * … = … * (y ^ (j + d) * …);  hj : j ∈ range (j + d + 1)
  --> ⊢ ∫ (a : ℝ), (b / (q + b)) ^ j * ↑((j + d).choose j) * (√π * gm (j + d - j) / √(q + b) ^ (j + d - j + 1)) * … = π * c1 n (j + d) j * b ^ j * √(q + b) ^ n / √(q + b) ^ (j + d) / √(DD p q b) ^ (n + j + 1)
  rw [integral_const_mul, mom hw, sqrt_div hD.le, c1, Nat.add_sub_cancel_left]
  --> ⊢ … * (√π * gm d / √(q + b) ^ (d + 1)) * (√π * gm (n + j) / (√(DD p q b) / √(q + b)) ^ (n + j + 1)) = π * (↑((j + d).choose j) * gm d * gm (n + j)) * b ^ j * √(q + b) ^ n / √(q + b) ^ (j + d) / √(DD p q b) ^ (n + j + 1)
  have := sqrt_pos.2 hD
  --> this : 0 < √(DD p q b)
  obtain ⟨u, h0, h⟩ : ∃ u, 0 < u ∧ q+b = u^2 := ⟨_, sqrt_pos.2 hu, (sq_sqrt hu.le).symm⟩
  rw [h, sqrt_sq h0.le]; simp only [div_pow]; field_simp; rw [sq_sqrt pi_pos.le]; /-> ⊢ b ^ j * ↑((j + d).choose j) * π * gm d * gm (n + j) * u ^ (n + j + 1) * u ^ (j + d) = b ^ j * (u ^ 2) ^ j * ↑((j + d).choose j) * gm d * u ^ (d + 1) * gm (n + j) * π * u ^ n -/ ring
lemma momz {p q b : ℝ} (hp : 0 < p) (hq : 0 < q) (hb : 0 ≤ b) (P Q : ℝ) :
    ∫ x : ℝ, ∫ y : ℝ, exp (-p*(x-P)^2-q*(y-Q)^2-b*(x-y)^2) = π / √(DD p q b) * exp (-(p*q*(P-Q)^2)*b/DD p q b) := by
  have hD : 0 < DD p q b := by unfold DD; positivity
  have hu : 0 < q+b := by positivity
  have e (x y : ℝ) : exp (-p*(x-P)^2-q*(y-Q)^2-b*(x-y)^2) = exp (-(p*q*(P-Q)^2)*b/DD p q b) * exp (-(DD p q b/(q+b))*(x-(P+q*b*(Q-P)/DD p q b))^2) * exp (-(q+b)*(y-(q*Q+b*x)/(q+b))^2) := by
    simp only [← exp_add]; congr 1; field_simp; unfold DD; /-> ⊢ (-(p * (x - P) ^ 2) - q * (y - Q) ^ 2 - b * (x - y) ^ 2) * (p * q + b * (p + q)) * (q + b) = -(p * q * b * (P - Q) ^ 2 * (q + b)) + -(x * (p * q + b * (p + q)) - (P * (p * q + b * (p + q)) + q * b * (Q - P))) ^ 2 + -((p * q + b * (p + q)) * (y * (q + b) - (q * Q + x * b)) ^ 2) -/ ring
  have m {p : ℝ} (hp : 0 < p) (P) := momc hp P 0
  --> m : ∀ {p : ℝ}, 0 < p → ∀ (P : ℝ), ∫ (x : ℝ), (x - P) ^ 0 * rexp (-p * (x - P) ^ 2) = √π * gm 0 / √p ^ (0 + 1)
  simp only [pow_zero, one_mul, gm0] at m
  --> m : ∀ {p : ℝ}, 0 < p → ∀ (P : ℝ), ∫ (x : ℝ), rexp (-p * (x - P) ^ 2) = √π * 1 / √p ^ (0 + 1)
  simp only [e, integral_const_mul, m hu, integral_mul_const, m (div_pos hD hu), sqrt_div hD.le, zero_add, pow_one]
  --> ⊢ … * (√π * 1 / (√(DD p q b) / √(q + b))) * (√π * 1 / √(q + b)) = π / √(DD p q b) * rexp (-(p * q * (P - Q) ^ 2) * b / DD p q b)
  field_simp; /-> ⊢ √π ^ 2 = π -/ rw [sq_sqrt pi_pos.le]

def ax (z : ℝ) : Space := !₂[0,0,z]
lemma nsq (x : Space) : ‖x‖^2 = x 0^2+x 1^2+x 2^2 := by simp [EuclideanSpace.norm_sq_eq, Fin.sum_univ_three]
lemma nax (x : Space) (z) : ‖x-ax z‖^2 = x 0^2+x 1^2+(x 2-z)^2 := by simp [nsq, ax]
def gs (a z : ℝ) (x : Space) : ℝ := exp (-a*‖x-ax z‖^2)
def YY (a : ℕ) (x : Space) : ℝ := ∑ k ∈ range (mo a+1), yc a k * (x 0^k * x 1^(mo a-k))
@[fun_prop] lemma tYY (a) : Tempered (YY a) := by unfold YY; /-> ⊢ Tempered fun x => ∑ k ∈ range (mo a + 1), yc a k * (x.ofLp 0 ^ k * x.ofLp 1 ^ (mo a - k)) -/ fun_prop
@[fun_prop] lemma tgs {a} (z) (h : 0 < a) : Trial (gs a z) := by unfold gs; /-> ⊢ Trial fun x => rexp (-a * ‖x - ax z‖ ^ 2) -/ fun_prop (disch := assumption)
lemma tgs0 {a} (z) (h : 0 ≤ a) : Tempered (gs a z) := by unfold gs; /-> ⊢ Tempered fun x => rexp (-a * ‖x - ax z‖ ^ 2) -/ fun_prop (disch := assumption)
def pr (α : ℕ) (a z : ℝ) (x : Space) := YY α x * gs a z x
lemma tpr {a} (α z) (h : 0 < a) : Trial (pr α a z) := (tgs z h).tempered_mul (tYY α)
lemma integral_prod_coord (f : Fin 3 → ℝ → ℝ) : ∫ x : Space, ∏ k, f k (x k) = ∏ k, ∫ x, f k x := by
  rw [← integral_fintype_prod_volume_eq_prod,
    ← (PiLp.volume_preserving_toLp (Fin 3)).integral_comp (MeasurableEquiv.toLp 2 _).measurableEmbedding]
lemma sep3 (f g h : ℝ → ℝ) : ∫ x : Space, f (x 0)*g (x 1)*h (x 2) = (∫ x, f x)*(∫ x, g x)*∫ x, h x := by
  simpa [Fin.prod_univ_three] using integral_prod_coord ![f,g,h]
lemma mom3 {p : ℝ} (hp : 0 < p) (P : ℝ) (i j k : ℕ) : ∫ x : Space, x 0^i*x 1^j*(x 2-P)^k*gs p P x = gm i*gm j*(gm k*√π^3/√p^(i+j+k+3)) := by
  have := sep3 (fun x => x^i*exp (-p*x^2)) (fun x => x^j*exp (-p*x^2)) (fun x => (x-P)^k*exp (-p*(x-P)^2))
  --> this : ∫ (x : Space), x.ofLp 0 ^ i * rexp (-p * x.ofLp 0 ^ 2) * (x.ofLp 1 ^ j * rexp (-p * x.ofLp 1 ^ 2)) * ((x.ofLp 2 - P) ^ k * rexp (-p * (x.ofLp 2 - P) ^ 2)) = ((∫ (x : ℝ), x ^ i * rexp (-p * x ^ 2)) * ∫ (x : ℝ), x ^ j * rexp (-p * x ^ 2)) * ∫ (x : ℝ), (x - P) ^ k * rexp (-p * (x - P) ^ 2)
  rw [mom hp, mom hp, momc hp] at this
  --> this : … = √π * gm i / √p ^ (i + 1) * (√π * gm j / √p ^ (j + 1)) * (√π * gm k / √p ^ (k + 1))
  refine Eq.trans ?_ (this.trans (by ring))
  --> ⊢ … = ∫ (x : Space), x.ofLp 0 ^ i * rexp (-p * x.ofLp 0 ^ 2) * (x.ofLp 1 ^ j * rexp (-p * x.ofLp 1 ^ 2)) * ((x.ofLp 2 - P) ^ k * rexp (-p * (x.ofLp 2 - P) ^ 2))
  congr 1; ext x; simp only [gs, nax, mul_add, exp_add]; /-> x : Space  ⊢ … * (rexp (-p * x.ofLp 0 ^ 2) * rexp (-p * x.ofLp 1 ^ 2) * rexp (-p * (x.ofLp 2 - P) ^ 2)) = … -/ ring
def MM (a b n k : ℕ) (p P : ℝ) (x : Space) := YY a x*YY b x*(x 0^2+x 1^2)^n*((x 2-P)^k*gs p P x)
lemma momY {p : ℝ} (hp : 0 < p) (P : ℝ) (a b n k : ℕ) : ∫ x, MM a b n k p P x = ym a b n*(gm k*√π^3/√p^(mo a+mo b+2*n+k+3)) := by
  have := tgs P hp
  --> this : Trial (gs p P)
  have e (x) : MM a b n k p P x = ∑ i ∈ range (mo a+1), ∑ l ∈ range (mo b+1), ∑ j ∈ range (n+1), yc a i*yc b l*n.choose j*(x 0^(i+l+2*j)*x 1^(mo a-i+(mo b-l)+2*(n-j))*(x 2-P)^k*gs p P x) := by
    simp only [MM, YY, add_pow]; rw [sum_mul_sum]; simp only [sum_mul]
    refine sum_congr rfl fun _ _ => sum_congr rfl fun _ _ => ?_
    --> x✝² : x✝³ ∈ range (mo a + 1);  x✝ : x✝¹ ∈ range (mo b + 1)  ⊢ (long)
    rw [mul_sum, sum_mul]; exact sum_congr rfl fun _ _ => by ring
  simp only [e, ym, sum_mul]
  rw [integral_finsetSum _ (by intros; fun_prop)]; refine sum_congr rfl fun i hi => ?_
  --> i : ℕ;  hi : i ∈ range (mo a + 1)
  --> ⊢ ∫ (a_1 : Space), ∑ x ∈ range (mo b + 1), ∑ x_1 ∈ range (n + 1), yc a i * yc b x * ↑(n.choose x_1) * (a_1.ofLp 0 ^ (i + x + 2 * x_1) * a_1.ofLp 1 ^ (mo a - i + (mo b - x) + 2 * (n - x_1)) * (a_1.ofLp 2 - P) ^ k * gs p P a_1) = ∑ x ∈ range (mo b + 1), ∑ i_1 ∈ range (n + 1), yc a i * yc b x * ↑(n.choose i_1) * (gm (i + x + 2 * i_1) * gm (mo a - i + (mo b - x) + 2 * (n - i_1))) * …
  rw [integral_finsetSum _ (by intros; fun_prop)]; refine sum_congr rfl fun l hl => ?_
  --> l : ℕ;  hl : l ∈ range (mo b + 1)
  --> ⊢ ∫ (a_1 : Space), ∑ x ∈ range (n + 1), yc a i * yc b l * ↑(n.choose x) * (a_1.ofLp 0 ^ (i + l + 2 * x) * a_1.ofLp 1 ^ (mo a - i + (mo b - l) + 2 * (n - x)) * (a_1.ofLp 2 - P) ^ k * gs p P a_1) = ∑ i_1 ∈ range (n + 1), yc a i * yc b l * ↑(n.choose i_1) * (gm (i + l + 2 * i_1) * gm (mo a - i + (mo b - l) + 2 * (n - i_1))) * …
  rw [integral_finsetSum _ (by intros; fun_prop)]; refine sum_congr rfl fun j hj => ?_
  --> j : ℕ;  hj : j ∈ range (n + 1)
  --> ⊢ ∫ (a_1 : Space), yc a i * yc b l * ↑(n.choose j) * (a_1.ofLp 0 ^ (i + l + 2 * j) * a_1.ofLp 1 ^ (mo a - i + (mo b - l) + 2 * (n - j)) * (a_1.ofLp 2 - P) ^ k * gs p P a_1) = yc a i * yc b l * ↑(n.choose j) * (gm (i + l + 2 * j) * gm (mo a - i + (mo b - l) + 2 * (n - j))) * …
  rw [integral_const_mul, mom3 hp, show i+l+2*j+(mo a-i+(mo b-l)+2*(n-j)) = mo a+mo b+2*n by simp only [mem_range] at *; omega]; /-> ⊢ yc a i * yc b l * ↑(n.choose j) * (gm (i + l + 2 * j) * … * …) = yc a i * yc b l * ↑(n.choose j) * (gm (i + l + 2 * j) * gm (mo a - i + (mo b - l) + 2 * (n - j))) * (gm k * √π ^ 3 / √p ^ (mo a + mo b + 2 * n + k + 3)) -/ ring
def TT (α : ℕ) (A0 A1 a A e Z : ℝ) (x : Space) := (A0+A1*‖x-ax A‖^2)*gs e Z x*pr α a A x
lemma tTT {a e} (α A0 A1 A Z) (h : 0 < a) (he : 0 ≤ e) : Trial (TT α A0 A1 a A e Z) :=
  (tpr α A h).tempered_mul (Tempered.mul (by fun_prop) (tgs0 Z he))
lemma master (F : Ga.Facts) {α β} (hα : α < 9) (hβ : β < 9) {a b e f : ℝ} (ha : 0 < a) (hb : 0 < b) (he : 0 ≤ e) (hf : 0 ≤ f) (A0 A1 A Z B0 B1 B W) :
    ∫ x, TT α A0 A1 a A e Z x * TT β B0 B1 b B f W x = if α = β then
      JJ (mo α) A0 A1 A B0 B1 B (a+b+e+f) (a*A+b*B+e*Z+f*W) (a*A^2+b*B^2+e*Z^2+f*W^2) else 0 := by
  have hp : 0 < a+b+e+f := by positivity
  generalize h1 : a+b+e+f = p at *
  --> p : ℝ;  h1 : a + b + e + f = p;  hp : 0 < p
  --> ⊢ … = if α = β then JJ (mo α) A0 A1 A B0 B1 B p (a * A + b * B + e * Z + f * W) … else 0
  generalize h2 : a*A+b*B+e*Z+f*W = t
  --> t : ℝ;  h2 : a * A + b * B + e * Z + f * W = t
  --> ⊢ … = if α = β then JJ (mo α) A0 A1 A B0 B1 B p t … else 0
  generalize h3 : a*A^2+b*B^2+e*Z^2+f*W^2 = s
  --> s : ℝ;  h3 : a * A ^ 2 + b * B ^ 2 + e * Z ^ 2 + f * W ^ 2 = s
  --> ⊢ … = if α = β then JJ (mo α) A0 A1 A B0 B1 B p t s else 0
  have G (x) : exp (t*t/p-s) * gs p (t/p) x = gs a A x*gs b B x*gs e Z x*gs f W x := by
    simp only [gs, ← exp_add, nax]; congr 1; field_simp; subst h1 h2 h3; /-> hp : 0 < a + b + e + f  ⊢ (long) -/ ring
  simp only [JJ, J0, ypi]
  --> ⊢ … = if α = β then yn (mo α) * √π ^ 3 * (rexp (t * t / p - s) / √p ^ (2 * mo α + 3)) * ((A0 + A1 * ((2 * ↑(mo α) + 3) * (1 / (2 * p)) + (t / p - A) * (t / p - A))) * (B0 + B1 * ((2 * ↑(mo α) + 3) * (1 / (2 * p)) + (t / p - B) * (t / p - B))) + A1 * B1 * (2 * (2 * ↑(mo α) + 3) * (1 / (2 * p)) * (1 / (2 * p)) + 4 * (1 / (2 * p)) * (t / p - A) * (t / p - B))) else 0
  generalize t/p = P at *
  --> P : ℝ;  G : ∀ (x : Space), rexp (t * t / p - s) * gs p P x = gs a A x * gs b B x * gs e Z x * gs f W x
  --> ⊢ … = if α = β then … * ((A0 + A1 * ((2 * ↑(mo α) + 3) * (1 / (2 * p)) + (P - A) * (P - A))) * (B0 + B1 * ((2 * ↑(mo α) + 3) * (1 / (2 * p)) + (P - B) * (P - B))) + A1 * B1 * (… + 4 * (1 / (2 * p)) * (P - A) * (P - B))) else 0
  generalize exp (t*t/p-s) = K at *
  --> K : ℝ;  G : ∀ (x : Space), K * gs p P x = gs a A x * gs b B x * gs e Z x * gs f W x
  --> ⊢ … = if α = β then yn (mo α) * √π ^ 3 * (K / √p ^ (2 * mo α + 3)) * … else 0
  let n : Fin 4 → ℕ := ![0,1,0,0]
  let k : Fin 4 → ℕ := ![0,0,1,2]
  let c (A0 A1 A : ℝ) : Fin 4 → ℝ := ![A0+A1*(P-A)^2,A1,2*A1*(P-A),A1]
  have E (x) : TT α A0 A1 a A e Z x * TT β B0 B1 b B f W x = ∑ i : Fin 4 × Fin 4, K*c A0 A1 A i.1*c B0 B1 B i.2*MM α β (n i.1+n i.2) (k i.1+k i.2) p P x := by
    trans (K*gs p P x)*(YY α x*YY β x*(A0+A1*‖x-ax A‖^2)*(B0+B1*‖x-ax B‖^2))
    --> ⊢ … = K * gs p P x * (YY α x * YY β x * (A0 + A1 * ‖x - ax A‖ ^ 2) * (B0 + B1 * ‖x - ax B‖ ^ 2))
    · rw [G]; unfold TT pr; /-> ⊢ (A0 + A1 * ‖x - ax A‖ ^ 2) * gs e Z x * (YY α x * gs a A x) * ((B0 + B1 * ‖x - ax B‖ ^ 2) * gs f W x * (YY β x * gs b B x)) = gs a A x * gs b B x * gs e Z x * gs f W x * … -/ ring
    --> ⊢ K * gs p P x * (YY α x * YY β x * (A0 + A1 * ‖x - ax A‖ ^ 2) * (B0 + B1 * ‖x - ax B‖ ^ 2)) = …
    simp [Fintype.sum_prod_type, Fin.sum_univ_four, n, k, c, MM, nax]; ring
  have := tgs P hp
  --> this : Trial (gs p P)
  simp only [E]
  --> ⊢ ∫ (x : Space), ∑ i, K * c A0 A1 A i.1 * c B0 B1 B i.2 * MM α β (n i.1 + n i.2) (k i.1 + k i.2) p P x = …
  rw [integral_finsetSum _ (by intros; unfold MM; /-> i✝ : Fin 4 × Fin 4;  a✝ : i✝ ∈ univ  ⊢ Integrable (fun x => K * c A0 A1 A i✝.1 * c B0 B1 B i✝.2 * (YY α x * YY β x * (x.ofLp 0 ^ 2 + x.ofLp 1 ^ 2) ^ (n i✝.1 + n i✝.2) * ((x.ofLp 2 - P) ^ (k i✝.1 + k i✝.2) * gs p P x))) volume -/ fun_prop)]
  --> ⊢ ∑ i, ∫ (a : Space), K * c A0 A1 A i.1 * c B0 B1 B i.2 * MM α β (n i.1 + n i.2) (k i.1 + k i.2) p P a = …
  have Y := F.1 α hα β hβ
  --> Y : ∀ n < 3, ym α β n = if α = β then yn (mo α) * ∏ i ∈ range n, (↑(mo α) + 1 + ↑i) else 0
  simp only [integral_const_mul, momY hp]
  --> ⊢ ∑ x, K * c A0 A1 A x.1 * c B0 B1 B x.2 * (ym α β (n x.1 + n x.2) * (gm (k x.1 + k x.2) * √π ^ 3 / √p ^ (mo α + mo β + 2 * (n x.1 + n x.2) + (k x.1 + k x.2) + 3))) = …
  obtain ⟨u, h0, rfl⟩ : ∃ u, 0 < u ∧ p = u^2 := ⟨_, sqrt_pos.2 hp, (sq_sqrt hp.le).symm⟩
  rw [sqrt_sq h0.le]
  by_cases h : α = β
  --> h : α = β  ⊢ (long)
  · subst h
    --> hβ : α < 9
    --> Y : ∀ n < 3, ym α α n = if α = α then yn (mo α) * ∏ i ∈ range n, (↑(mo α) + 1 + ↑i) else 0
    --> E : ∀ (x : Space), TT α A0 A1 a A e Z x * TT α B0 B1 b B f W x = ∑ i, K * c A0 A1 A i.1 * c B0 B1 B i.2 * MM α α (n i.1 + n i.2) (k i.1 + k i.2) (u ^ 2) P x
    --> ⊢ (long)
    simp [Fintype.sum_prod_type, Fin.sum_univ_four, n, k, c, Y, gm0, gm1, gm2, prod_range_succ]
    simp only [two_mul (mo α), pow_add]; field_simp; ring
  --> h : ¬α = β  ⊢ (long)
  · simp [Fintype.sum_prod_type, Fin.sum_univ_four, n, k, c, Y, h]

lemma lap_pr {α} (hα : α < 9) (a z : ℝ) (x) : lap (pr α a z) x = (4*a^2*‖x-ax z‖^2-2*a*(2*mo α+3))*pr α a z x := by
  have e : pr α a z = fun x => ∑ k ∈ range (mo α+1), yc α k * gto a (ax z) ![k, mo α-k, 0] x := by
    ext x; /-> ⊢ pr α a z x = ∑ k ∈ range (mo α + 1), yc α k * gto a (ax z) ![k, mo α - k, 0] x -/ simp [pr, YY, gs, gto, ax, Fin.prod_univ_three, sum_mul, mul_assoc]
  have d (l) : Differentiable ℝ (gto a (ax z) l) := ContDiff.differentiable (n := (⊤ : ℕ∞)) (by fun_prop) (by simp)
  have L : lap (pr α a z) x = ∑ k ∈ range (mo α+1), yc α k * lap (gto a (ax z) ![k, mo α-k, 0]) x := by
    have S (f : ℕ → Space → ℝ) (hf : ∀ k, Differentiable ℝ (f k)) (v) : pd v (fun x => ∑ k ∈ range (mo α+1), yc α k * f k x) = fun x => ∑ k ∈ range (mo α+1), yc α k * pd v (f k) x := by
      ext x; /-> ⊢ pd v (fun x => ∑ k ∈ range (mo α + 1), yc α k * f k x) x = ∑ k ∈ range (mo α + 1), yc α k * pd v (f k) x -/ simp (disch := fun_prop) only [pd_sum, pd_const_mul]
    simp only [lap, mul_sum]; rw [sum_comm]; refine sum_congr rfl fun i _ => ?_
    --> i : Fin 3;  x✝ : i ∈ univ
    --> ⊢ pd (unit i) (pd (unit i) (pr α a z)) x = ∑ x_1 ∈ range (mo α + 1), yc α x_1 * pd (unit i) (pd (unit i) (gto a (ax z) ![x_1, mo α - x_1, 0])) x
    rw [e, S _ fun _ => d _, S]; intro k; rw [pd_gto]; /-> k : ℕ  ⊢ Differentiable ℝ fun x => ↑(![k, mo α - k, 0] i) * gto a (ax z) (Function.update ![k, mo α - k, 0] i (![k, mo α - k, 0] i - 1)) x - 2 * a * gto a (ax z) (Function.update ![k, mo α - k, 0] i (![k, mo α - k, 0] i + 1)) x -/ exact ((d _).const_mul _).sub ((d _).const_mul _)
  rw [L]; simp only [lap_gto, pr, gs, gto, YY]
  generalize exp (-a*‖x-ax z‖^2) = E
  --> E : ℝ  ⊢ (long)
  rw [nax]
  interval_cases α <;> simp [mo, sum_range_succ, yc, yd, Fin.sum_univ_three, Fin.prod_univ_three, ax] <;> ring
lemma green_pr {α} (hα : α < 9) {a} (ha : 0 < a) (z) {v f} (hv : Tempered v) (hf : Trial f) :
    form₁ v (pr α a z) f = ∫ x, (TT α (a*(2*mo α+3)) (-2*a^2) a z 0 0 x + v x * pr α a z x) * f x := by
  have := tpr α z ha
  --> this : Trial (pr α a z)
  have h := tTT α (a*(2*mo α+3)) (-2*a^2) z 0 ha le_rfl
  --> h : Trial (TT α (a * (2 * ↑(mo α) + 3)) (-2 * a ^ 2) a z 0 0)
  refine green₁ [] (by fun_prop) this hf (by fun_prop) (fun x _ => ?_) fun x _ => ?_
  --> x : Space;  x✝ : x ∉ []  ⊢ ContDiffAt ℝ 2 (pr α a z) x
  · unfold pr YY gs; simp only [nax]; /-> ⊢ ContDiffAt ℝ 2 (fun x => (∑ x_1 ∈ range (mo α + 1), yc α x_1 * (x.ofLp 0 ^ x_1 * x.ofLp 1 ^ (mo α - x_1))) * rexp (-a * (x.ofLp 0 ^ 2 + x.ofLp 1 ^ 2 + (x.ofLp 2 - z) ^ 2))) x -/ fun_prop
  --> x : Space;  x✝ : x ∉ []  ⊢ -lap (pr α a z) x / 2 + v x * pr α a z x = … + v x * pr α a z x
  · rw [lap_pr hα]; simp [TT, gs]; /-> ⊢ -((4 * a ^ 2 * ‖x - ax z‖ ^ 2 - 2 * a * (2 * ↑(mo α) + 3)) * pr α a z x) / 2 = (a * (2 * ↑(mo α) + 3) + -(2 * a ^ 2 * ‖x - ax z‖ ^ 2)) * pr α a z x -/ ring

def II (K f g : Space → ℝ) := ∫ x, ∫ y, f x*g y*K (x-y)
def rr (n k j : ℕ) (p P q Q b : ℝ) := π^3*b^j*√(q+b)^n/√(q+b)^k/√(DD p q b)^(n+j+3)*exp (-(p*q*(P-Q)^2)*b/DD p q b)
lemma IImono {p q b : ℝ} (hp : 0 < p) (hq : 0 < q) (hb : 0 ≤ b) (P Q : ℝ) (n k u v : ℕ) :
    ∫ x : Space, ∫ y : Space, x 0^n*x 1^k*gs p P x*(y 0^u*y 1^v*gs q Q y)*gs b 0 (x-y) =
    ∑ j ∈ range (u+v+1), c2 n k u v j * rr (n+k) (u+v) j p P q Q b := by
  let f (n k : ℕ) (x y : ℝ) := x^n*y^k*exp (-p*x^2-q*y^2-b*(x-y)^2)
  let h (x y : ℝ) := exp (-p*(x-P)^2-q*(y-Q)^2-b*(x-y)^2)
  have e (x y : Space) : x 0^n*x 1^k*gs p P x*(y 0^u*y 1^v*gs q Q y)*gs b 0 (x-y) = f n u (x 0) (y 0)*f k v (x 1) (y 1)*h (x 2) (y 2) := by
    simp only [f, h, gs, nax, PiLp.sub_apply, sub_zero, mul_add, exp_add, exp_sub, neg_mul, exp_neg]; ring
  simp only [e, sep3]
  --> ⊢ ∫ (x : Space), ((∫ (x_1 : ℝ), f n u (x.ofLp 0) x_1) * ∫ (x_1 : ℝ), f k v (x.ofLp 1) x_1) * ∫ (x_1 : ℝ), h (x.ofLp 2) x_1 = …
  rw [sep3 (fun x => ∫ y, f n u x y) (fun x => ∫ y, f k v x y) (fun x => ∫ y, h x y)]
  --> ⊢ ((∫ (x : ℝ) (y : ℝ), f n u x y) * ∫ (x : ℝ) (y : ℝ), f k v x y) * ∫ (x : ℝ) (y : ℝ), h x y = …
  simp only [f, h, mom2 hp hq hb, momz hp hq hb, c2]; rw [sum_mul_sum]; simp only [sum_mul]
  rw [sum_comm (s := range (u+v+1))]; refine sum_congr rfl fun x hx => ?_
  --> x : ℕ;  hx : x ∈ range (u + 1)
  --> ⊢ ∑ i ∈ range (v + 1), π * c1 n u x * b ^ x * √(q + b) ^ n / √(q + b) ^ u / √(DD p q b) ^ (n + x + 1) * (π * c1 k v i * b ^ i * √(q + b) ^ k / √(q + b) ^ v / √(DD p q b) ^ (k + i + 1)) * (π / √(DD p q b) * rexp (-(p * q * (P - Q) ^ 2) * b / DD p q b)) = ∑ x_1 ∈ range (u + v + 1), ∑ i ∈ range (v + 1), (if x + i = x_1 then c1 n u x * c1 k v i else 0) * rr (n + k) (u + v) x_1 p P q Q b
  rw [sum_comm]; refine sum_congr rfl fun y hy => ?_
  --> y : ℕ;  hy : y ∈ range (v + 1)
  --> ⊢ … * (π * c1 k v y * b ^ y * √(q + b) ^ k / √(q + b) ^ v / √(DD p q b) ^ (k + y + 1)) * … = ∑ x_1 ∈ range (u + v + 1), (if x + y = x_1 then c1 n u x * c1 k v y else 0) * rr (n + k) (u + v) x_1 p P q Q b
  simp only [ite_mul, zero_mul, sum_ite_eq]; rw [if_pos (by simp only [mem_range] at *; omega)]; unfold rr
  --> ⊢ … = c1 n u x * c1 k v y * (π ^ 3 * b ^ (x + y) * √(q + b) ^ (n + k) / √(q + b) ^ (u + v) / √(DD p q b) ^ (n + k + (x + y) + 3) * rexp (-(p * q * (P - Q) ^ 2) * b / DD p q b))
  ring
def kk (a A b B : ℝ) := exp (-(a*b/(a+b)*(A-B)^2))
lemma IIpr {a b c d e : ℝ} (ha : 0 < a) (hb : 0 < b) (hc : 0 < c) (hd : 0 < d) (he : 0 ≤ e) (A B C D α β γ δ) :
    II (gs e 0) (pr α a A * pr β b B) (pr γ c C * pr δ d D) = ∑ j ∈ range (mo γ+mo δ+1), c4 α β γ δ j *
      (kk a A b B * kk c C d D * rr (mo α+mo β) (mo γ+mo δ) j (a+b) ((a*A+b*B)/(a+b)) (c+d) ((c*C+d*D)/(c+d)) e) := by
  have E {a b : ℝ} (ha : 0 < a) (hb : 0 < b) (A B α β x) : (pr α a A * pr β b B) x = ∑ i ∈ range (mo α+1) ×ˢ range (mo β+1),
      (kk a A b B*yc α i.1*yc β i.2)*(x 0^(i.1+i.2)*x 1^(mo α-i.1+(mo β-i.2))*gs (a+b) ((a*A+b*B)/(a+b)) x) := by
    have : gs a A x*gs b B x = kk a A b B*gs (a+b) ((a*A+b*B)/(a+b)) x := by
      simp only [gs, kk, ← exp_add, nax]; congr 1; field_simp; /-> ⊢ (-(a * (x.ofLp 0 ^ 2 + x.ofLp 1 ^ 2 + (x.ofLp 2 - A) ^ 2)) + -(b * (x.ofLp 0 ^ 2 + x.ofLp 1 ^ 2 + (x.ofLp 2 - B) ^ 2))) * (a + b) = -(a * b * (A - B) ^ 2) + -((x.ofLp 0 ^ 2 + x.ofLp 1 ^ 2) * (a + b) ^ 2 + (x.ofLp 2 * (a + b) - (a * A + b * B)) ^ 2) -/ ring
    simp only [Pi.mul_apply, pr, YY]; rw [mul_mul_mul_comm, this, sum_mul_sum, ← sum_product', sum_mul]
    --> ⊢ ∑ i ∈ …, yc α i.1 * (x.ofLp 0 ^ i.1 * x.ofLp 1 ^ (mo α - i.1)) * (yc β i.2 * (x.ofLp 0 ^ i.2 * x.ofLp 1 ^ (mo β - i.2))) * (kk a A b B * …) = ∑ x_1 ∈ range (mo α + 1) ×ˢ range (mo β + 1), kk a A b B * yc α x_1.1 * yc β x_1.2 * (x.ofLp 0 ^ (x_1.1 + x_1.2) * x.ofLp 1 ^ (mo α - x_1.1 + (mo β - x_1.2)) * gs (a + b) ((a * A + b * B) / (a + b)) x)
    exact sum_congr rfl fun _ _ => by ring
  have := tgs0 0 he
  --> this : Tempered (gs e 0)
  have h1 := tgs ((a*A+b*B)/(a+b)) (add_pos ha hb)
  --> h1 : Trial (gs (a + b) ((a * A + b * B) / (a + b)))
  have h2 := tgs ((c*C+d*D)/(c+d)) (add_pos hc hd)
  --> h2 : Trial (gs (c + d) ((c * C + d * D) / (c + d)))
  simp only [II, E ha hb, E hc hd]
  rw [interaction_sum_sum (K := gs e 0) (by fun_prop) _ _ _ _ (by intros; fun_prop) (by intros; /-> j✝ : ℕ × ℕ;  a✝ : j✝ ∈ range (mo γ + 1) ×ˢ range (mo δ + 1)  ⊢ Rapid fun y => y.ofLp 0 ^ (j✝.1 + j✝.2) * y.ofLp 1 ^ (mo γ - j✝.1 + (mo δ - j✝.2)) * gs (c + d) ((c * C + d * D) / (c + d)) y -/ fun_prop)]
  simp only [IImono (add_pos ha hb) (add_pos hc hd) he, c4]
  simp only [← sum_product' (range (mo α+1)) (range (mo β+1)), ← sum_product' (range (mo γ+1)) (range (mo δ+1)), sum_mul, mul_sum]
  rw [sum_comm (s := range _)]; refine sum_congr rfl fun x hx => ?_
  --> x : ℕ × ℕ;  hx : x ∈ range (mo α + 1) ×ˢ range (mo β + 1)  ⊢ (long)
  rw [sum_comm (s := range _)]; refine sum_congr rfl fun y hy => ?_
  --> y : ℕ × ℕ;  hy : y ∈ range (mo γ + 1) ×ˢ range (mo δ + 1)  ⊢ (long)
  simp only [mem_product, mem_range] at hx hy
  --> hx : x.1 < mo α + 1 ∧ x.2 < mo β + 1;  hy : y.1 < mo γ + 1 ∧ y.2 < mo δ + 1  ⊢ (long)
  rw [show x.1+x.2+(mo α-x.1+(mo β-x.2)) = mo α+mo β by omega, show y.1+y.2+(mo γ-y.1+(mo δ-y.2)) = mo γ+mo δ by omega]
  exact sum_congr rfl fun _ _ => by ring
end HC
end
end

-- Module Er
def Er.Facts : Prop :=
  (∀ «s» : ℕ, «s» < (20 : ℕ) → (∀ «i» : ℕ, «i» < (Numerics.«nC» «s») → ((0 : ℝ) < (Numerics.«Wg» «s» «i» «i»)))) ∧
  (∀ «s» : ℕ, «s» < (4 : ℕ) → (∀ «p» : ℕ, «p» < (Numerics.«nM» «s») → (((Numerics.«ang» «s» «p») < (9 : ℕ)) ∧ (((Numerics.«rad» «s» «p») < (Numerics.«nC» (((5 : ℕ) * «s») + (Numerics.«mo» (Numerics.«ang» «s» «p»))))) ∧ (∀ «q» : ℕ, «q» < (Numerics.«nM» «s») → ((«p» = «q») ∨ (((Numerics.«ang» «s» «p») ≠ (Numerics.«ang» «s» «q»)) ∨ ((Numerics.«rad» «s» «p») ≠ (Numerics.«rad» «s» «q»))))))))) ∧
  True
section
noncomputable section
namespace HC
open QM Numerics Finset Real
lemma memo4 (t : ℕ) (f : ℕ → ℕ → ℕ → ℕ → ℕ → ℝ) (b i j k l : ℕ) :
    (if own t ((off t b+(((i*sz t b 1+j)*sz t b 2+k)*sz t b 3+l))/256) = b ∧ i < sz t b 0 ∧ j < sz t b 1 ∧ k < sz t b 2 ∧ l < sz t b 3 then
      (fun x => let b := own t (x/256); let y := x-off t b
        if y/sz t b 3/sz t b 2/sz t b 1 < sz t b 0 then f b (y/sz t b 3/sz t b 2/sz t b 1) (y/sz t b 3/sz t b 2%sz t b 1) (y/sz t b 3%sz t b 2) (y%sz t b 3) else 0)
      (off t b+(((i*sz t b 1+j)*sz t b 2+k)*sz t b 3+l)) else f b i j k l) = f b i j k l := by
  have d {a b c : ℕ} (h : b < c) : (a*c+b)/c = a := by rw [add_comm, Nat.add_mul_div_right _ _ (by omega), Nat.div_eq_of_lt h, zero_add]
  refine ite_eq_right_iff.2 fun ⟨h, hi, hj, hk, hl⟩ => ?_
  --> x✝ : own t ((off t b + (((i * sz t b 1 + j) * sz t b 2 + k) * sz t b 3 + l)) / 256) = b ∧ i < sz t b 0 ∧ j < sz t b 1 ∧ k < sz t b 2 ∧ l < sz t b 3
  --> h : own t ((off t b + (((i * sz t b 1 + j) * sz t b 2 + k) * sz t b 3 + l)) / 256) = b
  --> hi : i < sz t b 0;  hj : j < sz t b 1;  hk : k < sz t b 2;  hl : l < sz t b 3  ⊢ … = f b i j k l
  simp only [h, Nat.add_sub_cancel_left, d hl, d hk, d hj, Nat.mul_add_mod_of_lt hl, Nat.mul_add_mod_of_lt hk, Nat.mul_add_mod_of_lt hj, if_pos hi]
lemma g0e (b i j k l) : g0 b i j k l = f0 b i j k l := memo4 0 f0 ..
lemma g1e (b i j k l) : g1 b i j k l = f1 b i j k l := memo4 1 f1 ..
lemma g2e (b i j k l) : g2 b i j k l = f2 b i j k l := memo4 2 f2 ..
lemma g3e (b i j k l) : g3 b i j k l = f3 b i j k l := memo4 3 f3 ..
lemma g4e (b i j k l) : g4 b i j k l = f4 b i j k l := memo4 4 f4 ..
lemma g5e (b i j k l) : g5 b i j k l = f5 b i j k l := memo4 5 f5 ..
lemma exp0 (s a) : 0 < ex s a := exp_pos _
lemma kb0 (s a) : 0 ≤ kb s a := abs_nonneg _
lemma f1e (b i j k l) : f1 b i j k l = rwf b i j k l := by
  have K (s m n a b) : pK s m n a b = pK s n m b a := by unfold pK; congr 1; /-> ⊢ -(ex (5 * s + m) a * ex (5 * s + n) b / (ex (5 * s + m) a + ex (5 * s + n) b) * (ez (5 * s + m) a - ez (5 * s + n) b) ^ 2) = -(ex (5 * s + n) b * ex (5 * s + m) a / (ex (5 * s + n) b + ex (5 * s + m) a) * (ez (5 * s + n) b - ez (5 * s + m) a) ^ 2) -/ ring
  have P (s m n a b) : pP s m n a b = pP s n m b a := by unfold pP; /-> ⊢ (ex (5 * s + m) a * ez (5 * s + m) a + ex (5 * s + n) b * ez (5 * s + n) b) / (ex (5 * s + m) a + ex (5 * s + n) b) = (ex (5 * s + n) b * ez (5 * s + n) b + ex (5 * s + m) a * ez (5 * s + m) a) / (ex (5 * s + n) b + ex (5 * s + m) a) -/ ring
  have R (s n j p P q Q) : rk s n n j p P q Q = rk s n n j q Q p P := by
    simp only [rk, if_true]; /-> ⊢ ∑ x ∈ range (nK s), kw s x j * rexp (-(p * q * (P - Q) ^ 2) * kb s x / (p * q + kb s x * (p + q))) / √(p * q + kb s x * (p + q)) ^ (n + j + 3) = ∑ x ∈ range (nK s), kw s x j * rexp (-(q * p * (Q - P) ^ 2) * kb s x / (q * p + kb s x * (q + p))) / √(q * p + kb s x * (q + p)) ^ (n + j + 3) -/ rw [mul_comm p q, add_comm p q, show (P-Q)^2 = (Q-P)^2 by ring]
  have E0 (i j k l) : e0 b i j k l = rwf b i j k l := by simp +contextual [e0, g0e, f0]
  have E1 (i j k l) : e1 b i j k l = rwf b i j k l := by
    simp only [e1, E0]; refine ite_eq_right_iff.2 fun h => ?_
    --> h : m0 b = m2 b ∧ m1 b = m3 b ∧ i * 64 + j < k * 64 + l  ⊢ rwf b k l i j = rwf b i j k l
    simp only [rwf, raw, h.1, h.2.1]; rw [R]; ring
  have E2 (i j k l) : e2 b i j k l = rwf b i j k l := by
    simp only [e2, E1]; refine ite_eq_right_iff.2 fun h => ?_
    --> h : m2 b = m3 b ∧ k < l  ⊢ rwf b i j l k = rwf b i j k l
    simp only [rwf, raw, h.1]; rw [K _ _ _ l k, P _ _ _ l k, add_comm (ex _ l)]
  simp only [f1, E2]; refine ite_eq_right_iff.2 fun h => ?_
  --> h : m0 b = m1 b ∧ i < j  ⊢ rwf b j i k l = rwf b i j k l
  simp only [rwf, raw, h.1]; rw [K _ _ _ j i, P _ _ _ j i, add_comm (ex _ j)]
def bp (s α a : ℕ) := pr α (ex (5*s+mo α) a) (ez (5*s+mo α) a)
@[fun_prop] lemma tbp (s α a) : Trial (bp s α a) := tpr _ _ (exp0 ..)
def ob (s α i : ℕ) : Space → ℝ := combine (nP (5*s+mo α)) (bp s α) (Ug (5*s+mo α)) i
@[fun_prop] lemma tob (s α a) : Trial (ob s α a) := by unfold ob combine; /-> ⊢ Trial fun y => ∑ p ∈ range (nP (5 * s + mo α)), Ug (5 * s + mo α) a p * bp s α p y -/ fun_prop
def orb (s p : ℕ) : Space → ℝ := ob s (ang s p) (rad s p)
@[fun_prop] lemma torb (s p) : Trial (orb s p) := tob ..
def kf (s : ℕ) (r : ℝ) := ∑ k ∈ range (nK s), kc s k*exp (-kb s k*r^2)
def kv (s : ℕ) (z : ℝ) (x : Space) := ∑ k ∈ range (nK s), kc s k*gs (kb s k) z x
@[fun_prop] lemma tgk (s k z) : Tempered (gs (kb s k) z) := tgs0 _ (kb0 ..)
@[fun_prop] lemma tkv (s z) : Tempered (kv s z) := by unfold kv; /-> ⊢ Tempered fun x => ∑ k ∈ range (nK s), kc s k * gs (kb s k) z x -/ fun_prop
lemma kv_eq (s z x) : kv s z x = kf s ‖x-ax z‖ := rfl
lemma ax0 : ax 0 = 0 := by ext i; fin_cases i <;> rfl
lemma kv0 (s x) : kv s 0 x = kf s ‖x‖ := by simp [kv_eq, ax0]
lemma ipair {K f g : Space → ℝ} (hK : Tempered K) (hf : Rapid f) (hg : Rapid g) :
    Integrable (fun x : Space × Space => f x.1*g x.2*K (x.1-x.2)) (volume.prod volume) := by
  have : Tempered fun x : Space × Space => K (x.1-x.2) := by fun_prop
  have h := hf.tensor hg
  --> h : Rapid fun x => f x.1 * g x.2
  change Integrable _ volume
  --> ⊢ Integrable (fun x => f x.1 * g x.2 * K (x.1 - x.2)) volume
  haveI : (volume : Measure (Space × Space)).IsAddHaarMeasure := Measure.prod.instIsAddHaarMeasure _ _
  fun_prop
lemma IIprod {K f g : Space → ℝ} (hK : Tempered K) (hf : Rapid f) (hg : Rapid g) :
    II K f g = ∫ x : Space × Space, f x.1*g x.2*K (x.1-x.2) ∂(volume.prod volume) := (integral_prod _ (ipair hK hf hg)).symm
lemma IIkv (s) {f g : Space → ℝ} (hf : Rapid f) (hg : Rapid g) : II (kv s 0) f g = ∑ k ∈ range (nK s), kc s k*II (gs (kb s k) 0) f g := by
  simp only [IIprod (tkv s 0) hf hg, IIprod (tgk s _ 0) hf hg, ← integral_const_mul]
  --> ⊢ ∫ (x : Space × Space), f x.1 * g x.2 * kv s 0 (x.1 - x.2) ∂volume.prod volume = ∑ x ∈ range (nK s), ∫ (a : Space × Space), kc s x * (f a.1 * g a.2 * gs (kb s x) 0 (a.1 - a.2)) ∂volume.prod volume
  rw [← integral_finsetSum _ fun _ _ => (ipair (tgk ..) hf hg).const_mul _]
  --> ⊢ … = ∫ (a : Space × Space), ∑ i ∈ range (nK s), kc s i * (f a.1 * g a.2 * gs (kb s i) 0 (a.1 - a.2)) ∂volume.prod volume
  congr 1; ext x; rw [kv, mul_sum]; /-> x : Space × Space  ⊢ ∑ i ∈ range (nK s), f x.1 * g x.2 * (kc s i * gs (kb s i) 0 (x.1 - x.2)) = ∑ i ∈ range (nK s), kc s i * (f x.1 * g x.2 * gs (kb s i) 0 (x.1 - x.2)) -/ exact sum_congr rfl fun _ _ => by ring
lemma IIsym (s) {f g : Space → ℝ} (hf : Rapid f) (hg : Rapid g) : II (kv s 0) f g = II (kv s 0) g f := by
  rw [II, integral_integral_swap (ipair (tkv s 0) hf hg), II]
  --> ⊢ ∫ (y : Space) (x : Space), f x * g y * kv s 0 (x - y) = ∫ (x : Space) (y : Space), g x * f y * kv s 0 (x - y)
  congr 1; ext x; congr 1; ext y; rw [kv0, kv0, norm_sub_rev]; /-> x y : Space  ⊢ f y * g x * kf s ‖x - y‖ = g x * f y * kf s ‖x - y‖ -/ ring
lemma rmul {f g : Space → ℝ} (hf : Trial f) (hg : Trial g) : Rapid (f*g) := by
  change Rapid fun x => f x*g x; fun_prop
lemma rk_eq (s n u j) {q} (hq : 0 < q) (p P Q) : rk s n u j p P q Q = ∑ k ∈ range (nK s), kc s k*rr n u j p P q Q (kb s k) := by
  refine sum_congr rfl fun k _ => ?_
  --> k : ℕ;  x✝ : k ∈ range (nK s)
  --> ⊢ (fun k => have D := p * q + kb s k * (p + q); have v := kw s k j * rexp (-(p * q * (P - Q) ^ 2) * kb s k / D) / √D ^ (n + j + 3); if n = u then v else if n = u + 2 * ((n - u) / 2) then v * (q + kb s k) ^ ((n - u) / 2) else v * √(q + kb s k) ^ n / √(q + kb s k) ^ u) k = kc s k * rr n u j p P q Q (kb s k)
  have h0 : 0 < q+kb s k := by linarith [kb0 s k]
  have := sqrt_pos.2 h0
  --> this : 0 < √(q + kb s k)
  simp only [rr, DD, kw]; generalize exp _ = E; generalize √(p*q+_) = D; generalize (n-u)/2 = d
  --> E D : ℝ;  d : ℕ
  --> ⊢ (if n = u then kc s k * π ^ 3 * kb s k ^ j * E / D ^ (n + j + 3) else if n = u + 2 * d then kc s k * π ^ 3 * kb s k ^ j * E / D ^ (n + j + 3) * (q + kb s k) ^ d else kc s k * π ^ 3 * kb s k ^ j * E / D ^ (n + j + 3) * √(q + kb s k) ^ n / √(q + kb s k) ^ u) = kc s k * (π ^ 3 * kb s k ^ j * √(q + kb s k) ^ n / √(q + kb s k) ^ u / D ^ (n + j + 3) * E)
  split_ifs with h h
  --> h : n = u
  --> ⊢ kc s k * π ^ 3 * kb s k ^ j * E / D ^ (n + j + 3) = kc s k * (π ^ 3 * kb s k ^ j * √(q + kb s k) ^ n / √(q + kb s k) ^ u / D ^ (n + j + 3) * E)
  · subst h; /-> ⊢ … = kc s k * (… / √(q + kb s k) ^ n / D ^ (n + j + 3) * E) -/ field_simp
  --> h✝ : ¬n = u;  h : n = u + 2 * d
  --> ⊢ kc s k * π ^ 3 * kb s k ^ j * E / D ^ (n + j + 3) * (q + kb s k) ^ d = kc s k * (π ^ 3 * kb s k ^ j * √(q + kb s k) ^ n / √(q + kb s k) ^ u / D ^ (n + j + 3) * E)
  · rw [h, pow_add √_, pow_mul, sq_sqrt h0.le]; /-> ⊢ kc s k * π ^ 3 * kb s k ^ j * E / D ^ (u + 2 * d + j + 3) * (q + kb s k) ^ d = kc s k * (π ^ 3 * kb s k ^ j * (√(q + kb s k) ^ u * (q + kb s k) ^ d) / √(q + kb s k) ^ u / D ^ (u + 2 * d + j + 3) * E) -/ field_simp
  --> h✝ : ¬n = u;  h : ¬n = u + 2 * d
  --> ⊢ kc s k * π ^ 3 * kb s k ^ j * E / D ^ (n + j + 3) * √(q + kb s k) ^ n / √(q + kb s k) ^ u = kc s k * (π ^ 3 * kb s k ^ j * √(q + kb s k) ^ n / √(q + kb s k) ^ u / D ^ (n + j + 3) * E)
  · ring
lemma IIbp (s α β γ δ a b c d) : II (kv s 0) (bp s α a*bp s β b) (bp s γ c*bp s δ d) =
    ∑ j ∈ range (mo γ+mo δ+1), c4 α β γ δ j*raw s (mo α) (mo β) (mo γ) (mo δ) j a b c d := by
  rw [IIkv _ (rmul (tbp ..) (tbp ..)) (rmul (tbp ..) (tbp ..))]
  --> ⊢ ∑ k ∈ range (nK s), kc s k * II (gs (kb s k) 0) (bp s α a * bp s β b) (bp s γ c * bp s δ d) = …
  simp only [bp, IIpr (exp0 _ _) (exp0 _ _) (exp0 _ _) (exp0 _ _) (kb0 _ _), raw, rk_eq _ _ _ _ (add_pos (exp0 _ _) (exp0 _ _)), mul_sum]
  rw [sum_comm]; refine sum_congr rfl fun _ _ => sum_congr rfl fun _ _ => ?_
  --> x✝² : x✝³ ∈ range (mo γ + mo δ + 1);  x✝ : x✝¹ ∈ range (nK s)  ⊢ (long)
  simp only [pK, pP, kk]; ac_rfl
lemma mo5 {α} (h : α < 9) : mo α < 5 := by unfold mo; /-> ⊢ (α + 1) / 2 < 5 -/ omega
lemma cz0 {a b c d j} (h : cz a b c d j = 0) : c4 a b c d j = 0 := by simpa [cz] using h
lemma IIob (s) {α β γ δ} (ha : α < 9) (hb : β < 9) (hc : γ < 9) (hd : δ < 9) (i k u v) :
    ch0 s α i β k γ u δ v = II (kv s 0) (ob s α i*ob s β k) (ob s γ u*ob s δ v) := by
  have E (α β i k x) : (ob s α i*ob s β k) x = ∑ a ∈ range (nP (5*s+mo α)) ×ˢ range (nP (5*s+mo β)), (Ug (5*s+mo α) i a.1*Ug (5*s+mo β) k a.2)*(bp s α a.1*bp s β a.2) x := by
    simp only [Pi.mul_apply, ob, combine, sum_mul_sum, sum_product]; /-> ⊢ ∑ i_1 ∈ range (nP (5 * s + mo α)), ∑ j ∈ range (nP (5 * s + mo β)), Ug (5 * s + mo α) i i_1 * bp s α i_1 x * (Ug (5 * s + mo β) k j * bp s β j x) = ∑ x_1 ∈ range (nP (5 * s + mo α)), ∑ x_2 ∈ range (nP (5 * s + mo β)), Ug (5 * s + mo α) i x_1 * Ug (5 * s + mo β) k x_2 * (bp s α x_1 x * bp s β x_2 x) -/ exact sum_congr rfl fun _ _ => sum_congr rfl fun _ _ => by ring
  simp only [II, E]
  --> ⊢ ch0 s α i β k γ u δ v = ∫ (x : Space) (y : Space), ((∑ a ∈ range (nP (5 * s + mo α)) ×ˢ range (nP (5 * s + mo β)), Ug (5 * s + mo α) i a.1 * Ug (5 * s + mo β) k a.2 * (bp s α a.1 * bp s β a.2) x) * ∑ a ∈ range (nP (5 * s + mo γ)) ×ˢ range (nP (5 * s + mo δ)), Ug (5 * s + mo γ) u a.1 * Ug (5 * s + mo δ) v a.2 * (bp s γ a.1 * bp s δ a.2) y) * kv s 0 (x - y)
  rw [interaction_sum_sum (K := kv s 0) (by fun_prop) _ _ _ _ (fun _ _ => rmul (tbp ..) (tbp ..)) (fun _ _ => rmul (tbp ..) (tbp ..))]
  --> ⊢ ch0 s α i β k γ u δ v = ∑ i_1 ∈ …, Ug (5 * s + mo α) i i_1.1 * Ug (5 * s + mo β) k i_1.2 * ∑ j ∈ …, Ug (5 * s + mo γ) u j.1 * Ug (5 * s + mo δ) v j.2 * ∫ (x : Space) (y : Space), (bp s α i_1.1 * bp s β i_1.2) x * (bp s γ j.1 * bp s δ j.2) y * kv s 0 (x - y)
  simp only [← II.eq_1, IIbp, mul_sum, sum_comm (s := _ ×ˢ _) (t := range _)]
  --> ⊢ ch0 s α i β k γ u δ v = ∑ y ∈ range (mo γ + mo δ + 1), ∑ x ∈ …, ∑ i_1 ∈ …, Ug (5 * s + mo α) i x.1 * Ug (5 * s + mo β) k x.2 * (Ug (5 * s + mo γ) u i_1.1 * Ug (5 * s + mo δ) v i_1.2 * (c4 α β γ δ y * raw s (mo α) (mo β) (mo γ) (mo δ) y x.1 x.2 i_1.1 i_1.2))
  refine sum_congr rfl fun j hj => ?_
  --> j : ℕ;  hj : j ∈ range (mo γ + mo δ + 1)
  --> ⊢ (if cz α β γ δ j = 0 then 0 else c4 α β γ δ j * g5 (bid s (mo α) (mo β) (mo γ) (mo δ) j) i k u v) = ∑ x ∈ …, ∑ i_1 ∈ …, … * (… * (c4 α β γ δ j * raw s (mo α) (mo β) (mo γ) (mo δ) j x.1 x.2 i_1.1 i_1.2))
  split_ifs with h
  --> h : cz α β γ δ j = 0
  --> ⊢ 0 = ∑ x ∈ range (nP (5 * s + mo α)) ×ˢ range (nP (5 * s + mo β)), ∑ i_1 ∈ range (nP (5 * s + mo γ)) ×ˢ range (nP (5 * s + mo δ)), Ug (5 * s + mo α) i x.1 * Ug (5 * s + mo β) k x.2 * (Ug (5 * s + mo γ) u i_1.1 * Ug (5 * s + mo δ) v i_1.2 * (c4 α β γ δ j * raw s (mo α) (mo β) (mo γ) (mo δ) j x.1 x.2 i_1.1 i_1.2))
  · simp [cz0 h]
  --> h : ¬cz α β γ δ j = 0
  --> ⊢ c4 α β γ δ j * g5 (bid s (mo α) (mo β) (mo γ) (mo δ) j) i k u v = ∑ x ∈ range (nP (5 * s + mo α)) ×ˢ range (nP (5 * s + mo β)), ∑ i_1 ∈ range (nP (5 * s + mo γ)) ×ˢ range (nP (5 * s + mo δ)), Ug (5 * s + mo α) i x.1 * Ug (5 * s + mo β) k x.2 * (Ug (5 * s + mo γ) u i_1.1 * Ug (5 * s + mo δ) v i_1.2 * (c4 α β γ δ j * raw s (mo α) (mo β) (mo γ) (mo δ) j x.1 x.2 i_1.1 i_1.2))
  have := mo5 ha; have := mo5 hb; have := mo5 hc; have := mo5 hd; have := mem_range.1 hj
  --> this✝³ : mo α < 5;  this✝² : mo β < 5;  this✝¹ : mo γ < 5;  this✝ : mo δ < 5
  --> this : j < mo γ + mo δ + 1
  generalize hB : bid _ _ _ _ _ _ = B
  --> B : ℕ;  hB : bid s (mo α) (mo β) (mo γ) (mo δ) j = B  ⊢ c4 α β γ δ j * g5 B i k u v = …
  have H : bs B = s ∧ m0 B = mo α ∧ m1 B = mo β ∧ m2 B = mo γ ∧ m3 B = mo δ ∧ B%9 = j := by
    unfold bid at hB; unfold bs m0 m1 m2 m3
    --> hB : s * 5625 + mo α * 1125 + mo β * 225 + mo γ * 45 + mo δ * 9 + j = B
    --> ⊢ B / 5625 = s ∧ B / 1125 % 5 = mo α ∧ B / 225 % 5 = mo β ∧ B / 45 % 5 = mo γ ∧ B / 9 % 5 = mo δ ∧ B % 9 = j
    have a : B/9 = s*625+mo α*125+mo β*25+mo γ*5+mo δ := by omega
    have b : B/45 = s*125+mo α*25+mo β*5+mo γ := by omega
    have c : B/225 = s*25+mo α*5+mo β := by omega
    have d : B/1125 = s*5+mo α := by omega
    rw [a,b,c,d]; clear a b c d; /-> ⊢ B / 5625 = s ∧ (s * 5 + mo α) % 5 = mo α ∧ (s * 25 + mo α * 5 + mo β) % 5 = mo β ∧ (s * 125 + mo α * 25 + mo β * 5 + mo γ) % 5 = mo γ ∧ (s * 625 + mo α * 125 + mo β * 25 + mo γ * 5 + mo δ) % 5 = mo δ ∧ B % 9 = j -/ refine ⟨?_,?_,?_,?_,?_,?_⟩ <;> omega
  simp only [g5e, f5, g4e, f4, g3e, f3, g2e, f2, g1e, f1e, rwf, h0, h1, h2, h3, H, sum_product, mul_sum]
  iterate 4 refine sum_congr rfl fun _ _ => ?_
  --> x✝⁶ : x✝⁷ ∈ range (nP (5 * s + mo α));  x✝⁴ : x✝⁵ ∈ range (nP (5 * s + mo β))
  --> x✝² : x✝³ ∈ range (nP (5 * s + mo γ));  x✝ : x✝¹ ∈ range (nP (5 * s + mo δ))
  --> ⊢ c4 α β γ δ j * (Ug (5 * s + mo α) i x✝⁷ * (Ug (5 * s + mo β) k x✝⁵ * (Ug (5 * s + mo γ) u x✝³ * (Ug (5 * s + mo δ) v x✝¹ * raw s (mo α) (mo β) (mo γ) (mo δ) j x✝⁷ x✝⁵ x✝³ x✝¹)))) = Ug (5 * s + mo α) i x✝⁷ * Ug (5 * s + mo β) k x✝⁵ * (Ug (5 * s + mo γ) u x✝³ * Ug (5 * s + mo δ) v x✝¹ * (c4 α β γ δ j * raw s (mo α) (mo β) (mo γ) (mo δ) j x✝⁷ x✝⁵ x✝³ x✝¹))
  ring
lemma chem_eq (F : Er.Facts) {s p q r t} (hs : s < 4) (hp : p < nM s) (hq : q < nM s) (hr : r < nM s) (ht : t < nM s) :
    chem s p q r t = II (kv s 0) (orb s p*orb s q) (orb s r*orb s t) ∧ (lv (ang s p) (ang s q) (ang s r) (ang s t) = 0 → chem s p q r t = 0) := by
  have A (p hp) := (F.2.1 s hs p hp).1
  --> A : ∀ p < nM s, ang s p < 9
  have E1 {α β γ δ} (ha : α < 9) (hb : β < 9) (hc : γ < 9) (hd : δ < 9) (i k u v) :
      ch1 s α i β k γ u δ v = II (kv s 0) (ob s α i*ob s β k) (ob s γ u*ob s δ v) := by
    rw [ch1, IIob s ha hb hc hd, IIob s hc hd ha hb, IIsym _ (rmul (tob ..) (tob ..)) (rmul (tob ..) (tob ..)), ite_self]
  have E : chem s p q r t = II (kv s 0) (orb s p*orb s q) (orb s r*orb s t) := by
    simp only [chem, ch3, ch2, E1, A p hp, A q hq, A r hr, A t ht, orb, mul_comm, ite_self]
  refine ⟨E, fun h => ?_⟩
  --> h : lv (ang s p) (ang s q) (ang s r) (ang s t) = 0  ⊢ chem s p q r t = 0
  rw [E]; unfold orb; rw [← IIob s (A p hp) (A q hq) (A r hr) (A t ht)]
  --> ⊢ ch0 s (ang s p) (rad s p) (ang s q) (rad s q) (ang s r) (rad s r) (ang s t) (rad s t) = 0
  exact sum_eq_zero fun j hj => if_pos (sum_eq_zero_iff.1 h j hj)
def Tp (s α a : ℕ) (A0 A1 e Z : ℝ) := TT α A0 A1 (ex (5*s+mo α) a) (ez (5*s+mo α) a) e Z
lemma tTp {e} (s α a A0 A1 Z) (h : 0 ≤ e) : Trial (Tp s α a A0 A1 e Z) := tTT _ _ _ _ _ (exp0 ..) h
lemma mom5 {α} (h : α < 9) (s) : (5*s+mo α)%5 = mo α := by have := mo5 h; /-> this : mo α < 5 -/ omega
lemma TpTp (G : Ga.Facts) {α β} (hα : α < 9) (hβ : β < 9) {e f : ℝ} (he : 0 ≤ e) (hf : 0 ≤ f) (s a b A0 A1 Z B0 B1 W) :
    ∫ x, Tp s α a A0 A1 e Z x*Tp s β b B0 B1 f W x = if α = β then Jp (5*s+mo α) a b A0 A1 B0 B1 e Z f W else 0 := by
  unfold Tp; rw [master G hα hβ (exp0 ..) (exp0 ..) he hf]
  --> ⊢ (if α = β then JJ (mo α) A0 A1 (ez (5 * s + mo α) a) B0 B1 (ez (5 * s + mo β) b) (ex (5 * s + mo α) a + ex (5 * s + mo β) b + e + f) (ex (5 * s + mo α) a * ez (5 * s + mo α) a + ex (5 * s + mo β) b * ez (5 * s + mo β) b + e * Z + f * W) (ex (5 * s + mo α) a * ez (5 * s + mo α) a ^ 2 + ex (5 * s + mo β) b * ez (5 * s + mo β) b ^ 2 + e * Z ^ 2 + f * W ^ 2) else 0) = …
  split_ifs with h
  --> h : α = β
  --> ⊢ JJ (mo α) A0 A1 (ez (5 * s + mo α) a) B0 B1 (ez (5 * s + mo β) b) (ex (5 * s + mo α) a + ex (5 * s + mo β) b + e + f) (ex (5 * s + mo α) a * ez (5 * s + mo α) a + ex (5 * s + mo β) b * ez (5 * s + mo β) b + e * Z + f * W) (ex (5 * s + mo α) a * ez (5 * s + mo α) a ^ 2 + ex (5 * s + mo β) b * ez (5 * s + mo β) b ^ 2 + e * Z ^ 2 + f * W ^ 2) = Jp (5 * s + mo α) a b A0 A1 B0 B1 e Z f W
  · subst h; /-> hβ : α < 9  ⊢ JJ (mo α) A0 A1 (ez (5 * s + mo α) a) B0 B1 (ez (5 * s + mo α) b) (ex (5 * s + mo α) a + ex (5 * s + mo α) b + e + f) (… + ex (5 * s + mo α) b * ez (5 * s + mo α) b + e * Z + f * W) (… + ex (5 * s + mo α) b * ez (5 * s + mo α) b ^ 2 + e * Z ^ 2 + f * W ^ 2) = … -/ rw [Jp, mom5 hα]
  --> h : ¬α = β  ⊢ 0 = 0
  · rfl
lemma bpT (s α a) : bp s α a = Tp s α a 1 0 0 0 := by ext x; /-> x : Space  ⊢ bp s α a x = Tp s α a 1 0 0 0 x -/ simp [bp, Tp, TT, gs]
lemma kvT (k z s α a x) : kv k z x*bp s α a x = ∑ j ∈ range (nK k), kc k j*Tp s α a 1 0 (kb k j) z x := by
  simp [kv, sum_mul, Tp, TT, bp, mul_assoc]
lemma greenb {α} (hα : α < 9) (s a) {v f} (hv : Tempered v) (hf : Trial f) :
    form₁ v (bp s α a) f = ∫ x, (Tp s α a (k0 (5*s+mo α) a) (k1 (5*s+mo α) a) 0 0 x + v x * bp s α a x) * f x := by
  rw [bp, green_pr hα (exp0 ..) _ hv hf, k0, mom5 hα]; /-> ⊢ ∫ (x : Space), (TT α (ex (5 * s + mo α) a * (2 * ↑(mo α) + 3)) (-2 * ex (5 * s + mo α) a ^ 2) (ex (5 * s + mo α) a) (ez (5 * s + mo α) a) 0 0 x + v x * pr α (ex (5 * s + mo α) a) (ez (5 * s + mo α) a) x) * f x = ∫ (x : Space), (Tp s α a (ex (5 * s + mo α) a * (2 * ↑(mo α) + 3)) (k1 (5 * s + mo α) a) 0 0 x + v x * pr α (ex (5 * s + mo α) a) (ez (5 * s + mo α) a) x) * f x -/ rfl
lemma orbs (G : Ga.Facts) (F : Er.Facts) {s} (hs : s < 4) : Orbitals (nM s) (orb s) := by
  refine ⟨fun _ _ => torb .., fun p hp q hq => ?_⟩
  --> p : ℕ;  hp : p < nM s;  q : ℕ;  hq : q < nM s
  --> ⊢ ∫ (y : Space), orb s p y * orb s q y = if p = q then 1 else 0
  obtain ⟨a, b, c⟩ := F.2.1 s hs p hp
  --> a : ang s p < 9;  b : rad s p < nC (5 * s + mo (ang s p))
  --> c : ∀ q < nM s, p = q ∨ ang s p ≠ ang s q ∨ rad s p ≠ rad s q
  obtain ⟨a', b', -⟩ := F.2.1 s hs q hq
  --> a' : ang s q < 9;  b' : rad s q < nC (5 * s + mo (ang s q))
  by_cases h : ang s p = ang s q
  --> h : ang s p = ang s q
  · have := mo5 a
    --> this : mo (ang s p) < 5
    have O := orbitals_of_gramSchmidt (M := nP (5*s+mo (ang s p))) (n := nC (5*s+mo (ang s p))) (b := bp s (ang s p)) (U := Ug (5*s+mo (ang s p))) (fun _ _ => tbp ..)
      (So (5*s+mo (ang s p))) (cf (5*s+mo (ang s p))) (Wg (5*s+mo (ang s p)))
      (fun _ _ _ _ => by simp only [bpT, TpTp G a a le_rfl le_rfl, if_true, So]) (fun _ _ _ _ => by rw [Wg]; rfl) (fun _ _ => by rw [Ug]) (F.1 _ (by omega))
    --> O : Orbitals (nC (5 * s + mo (ang s p))) (combine (nP (5 * s + mo (ang s p))) (bp s (ang s p)) (Ug (5 * s + mo (ang s p))))
    unfold orb ob; rw [← h] at b' ⊢; rw [O.overlap _ b _ b']
    --> b' : rad s q < nC (5 * s + mo (ang s p))
    --> ⊢ (if rad s p = rad s q then 1 else 0) = if p = q then 1 else 0
    have := c q hq
    --> this : p = q ∨ ang s p ≠ ang s q ∨ rad s p ≠ rad s q
    grind
  --> h : ¬ang s p = ang s q
  · unfold orb ob combine
    --> ⊢ ∫ (y : Space), (∑ p_1 ∈ range (nP (5 * s + mo (ang s p))), Ug (5 * s + mo (ang s p)) (rad s p) p_1 * bp s (ang s p) p_1 y) * ∑ p ∈ range (nP (5 * s + mo (ang s q))), Ug (5 * s + mo (ang s q)) (rad s q) p * bp s (ang s q) p y = if p = q then 1 else 0
    rw [integral_sum_mul_sum _ _ _ _ (by intros; fun_prop), if_neg (by rintro rfl; /-> hq : p < nM s;  a' : ang s p < 9;  b' : rad s p < nC (5 * s + mo (ang s p));  h : ¬ang s p = ang s p  ⊢ False -/ exact h rfl)]
    --> ⊢ ∑ i ∈ range (nP (5 * s + mo (ang s p))), ∑ j ∈ range (nP (5 * s + mo (ang s q))), (Ug (5 * s + mo (ang s p)) (rad s p) i * ∫ (x : Space), bp s (ang s p) i x * bp s (ang s q) j x) * Ug (5 * s + mo (ang s q)) (rad s q) j = 0
    simp [bpT, TpTp G a a' le_rfl le_rfl, h]
def geo (g : ℕ) := if g = 0 then geometryA else geometryB
lemma pot_eq (g) (x : Config 14) : (molecule 14 7 (geo g)).potential x = enuc g + ∑ i, ∑ j ∈ Iio i, 1/‖x i-x j‖ - ∑ i, ∑ c ∈ range 3, zc c*(1/‖x i-ax (zp g c)‖) := by
  have n (a b : ℝ) : ‖ax a - ax b‖ = |a-b| := by rw [← sqrt_sq_eq_abs, ← sqrt_sq (norm_nonneg _), nax]; /-> ⊢ √((ax a).ofLp 0 ^ 2 + (ax a).ofLp 1 ^ 2 + ((ax a).ofLp 2 - b) ^ 2) = √((a - b) ^ 2) -/ simp [ax]
  have A : nuclearRepulsion (geo g) = enuc g := by
    unfold geo enuc; /-> ⊢ nuclearRepulsion (if g = 0 then geometryA else geometryB) = if g = 0 then 42 / 2.209 + 7 / 1.88 + 6 / 4.089 else 42 / 2.179 + 6 / 2.013 + 7 / 4.192 -/ split_ifs <;> simp only [geometryA, geometryB, ← ax.eq_1, nuclearRepulsion, List.map, n] <;> norm_num
  have B (y : Space) : ((geo g).map fun n => n.1/‖y-n.2‖).sum = ∑ c ∈ range 3, zc c*(1/‖y-ax (zp g c)‖) := by
    by_cases h : g = 0 <;> simp [geo, h, geometryA, geometryB, sum_range_succ, zc, zp, ax] <;> ring
  simp only [molecule, coulomb, A, B, sum_sub_distrib]; /-> ⊢ ∑ x_1, ∑ j < x_1, 1 / ‖x x_1 - x j‖ - ∑ x_1, ∑ c ∈ range 3, zc c * (1 / ‖x x_1 - ax (zp g c)‖) + enuc g = enuc g + ∑ x_1, ∑ j < x_1, 1 / ‖x x_1 - x j‖ - ∑ x_1, ∑ c ∈ range 3, zc c * (1 / ‖x x_1 - ax (zp g c)‖) -/ ring
end HC
end
end

-- Module Pw
def Pw.Facts : Prop :=
  (((Numerics.«pm» (0 : ℕ)) = (0 : ℝ)) ∧ (((Numerics.«pm» (Numerics.«pN»)) = (0 : ℝ)) ∧ (((0 : ℕ) < (Numerics.«pN»)) ∧ (((0 : ℝ) < (Numerics.«sw»)) ∧ (∀ «k» : ℕ, «k» < (Numerics.«nK» (5 : ℕ)) → (((0 : ℝ) < (Numerics.«kb» (5 : ℕ) «k»)) ∧ ((0 : ℝ) ≤ (Numerics.«kc» (5 : ℕ) … (the rest restates the numerics in Lean)
section
noncomputable section
namespace HC
open QM Numerics Finset Real
lemma mPG (s c n r) : Minorant r n (fun x => c*kf s x) (PG s c n) := by
  simp only [kf, mul_sum, ← mul_assoc]; unfold PG; refine .sum fun j _ => ?_
  --> j : ℕ;  x✝ : j < nK s
  --> ⊢ Minorant r n (fun x => c * kc s j * rexp (-kb s j * x ^ 2)) fun r R k => if kb s j = 0 then if k = 0 then c * kc s j else 0 else qm_below_gaussian (c * kc s j) (kb s j) n r R k
  by_cases h : kb s j = 0
  --> h : kb s j = 0
  · intro r R x _ _ _ _ _; simp only [h, if_true, ite_mul, zero_mul, sum_ite_eq']; /-> R x : ℝ;  a✝⁴ : 0 ≤ r✝;  a✝³ : r✝ ≤ r;  a✝² : 0 < x;  a✝¹ : r ≤ x;  a✝ : r < R → x ≤ R  ⊢ (if 0 ∈ range (n + 1) then c * kc s j * (if r < R then (x ^ 2 - r ^ 2) / (R ^ 2 - r ^ 2) else 0) ^ 0 else 0) ≤ c * kc s j * rexp (-0 * x ^ 2) -/ simp
  --> h : ¬kb s j = 0
  · simp only [h, if_false]; /-> ⊢ Minorant r n … fun r R k => … -/ exact minorant_gaussian _ (kb0 ..)
def UU (r : ℝ) := ∑ j ∈ range (nK 5), oc j (s0 j+(s0 j+sw))*exp (-(1/(s0 j+(s0 j+sw)))*r^2)
variable (F : Pw.Facts) {r : ℝ}
include F
lemma s0p {k} (h : k < nK 5) : 0 < s0 k := by have := (F.1.2.2.2.2 k h).1; unfold s0; /-> this : 0 < kb 5 k  ⊢ 0 < 1 / kb 5 k / 2 -/ positivity
lemma pwle {f P B} (h : Minorant (pm 0) 4 f P) (c : ∀ i < pN, B ≤ P (pm i) (pm (i+1)) 0+∑ k ∈ range 4, min 0 (P (pm i) (pm (i+1)) (k+1))) (hr : 0 < r) : B ≤ f r :=
  h.le c F.1.2.2.1 F.1.1.ge hr (F.1.1.trans_le hr.le) (.inl F.1.2.1)
lemma pw1 (hr : 0 < r) : tu*kf 6 r ≤ 1/r := by
  have := pwle F ((minorant_poles 0 1 (by simp)).add (mPG 6 (-tu) 4 _)) F.2.1 hr
  --> this : 0 ≤ 0 / r ^ 2 + 1 / r + -tu * kf 6 r
  simp only [zero_div] at this; /-> this : 0 ≤ 0 + 1 / r + -tu * kf 6 r -/ linarith
lemma pw2 {g} (hg : g < 2) (hr : 0 < r) : 1/r ≤ 0.0000004*(1/r^2)+tu*kf (g+2) r := by
  have := pwle F ((minorant_poles 0.0000004 (-1) (by norm_num)).add (mPG (g+2) tu 4 _)) (F.2.2.1 g hg) hr
  --> this : 0 ≤ 4e-7 / r ^ 2 + -1 / r + tu * kf (g + 2) r
  linear_combination this
lemma pw3 (hr : 0 < r) : eo+tl*kf 4 r ≤ 14*(0.0000002*(1/r^2)-1/r+UU r) := by
  have := pwle F (((minorant_poles (14*0.0000002) (-14) (by norm_num)).add (mPG 4 (-tl) 4 _)).add (.sum (J := nK 5) fun j hj =>
    minorant_gaussian (a := 1/(s0 j+(s0 j+sw))) (14*oc j (s0 j+(s0 j+sw))) (by have := s0p F hj; have := F.1.2.2.2.1; positivity))) F.2.2.2.1 hr
  --> this : eo ≤ 14 * 2e-7 / r ^ 2 + -14 / r + -tl * kf 4 r + ∑ j ∈ range (nK 5), 14 * oc j (s0 j + (s0 j + sw)) * rexp (-(1 / (s0 j + (s0 j + sw))) * r ^ 2)
  simp only [mul_assoc (14:ℝ), ← mul_sum] at this; unfold UU; /-> this : eo ≤ … + 14 * ∑ i ∈ range (nK 5), oc i (s0 i + (s0 i + sw)) * rexp (-(1 / (s0 i + (s0 i + sw))) * r ^ 2)  ⊢ eo + tl * kf 4 r ≤ 14 * (2e-7 * (1 / r ^ 2) - 1 / r + ∑ j ∈ range (nK 5), oc j (s0 j + (s0 j + sw)) * rexp (-(1 / (s0 j + (s0 j + sw))) * r ^ 2)) -/ linear_combination this
lemma pw4 {g} (hg : g < 2) (hr : 0 < r) : 0 < kf g r ∧ 1 ≤ kf g r*(1/r-kf 5 r+0.001) := by
  have e : kf g r = kf 0 r := by
    interval_cases g; /-> hg : 0 < 2  ⊢ kf 0 r = kf 0 r -/ rfl
    --> hg : 1 < 2  ⊢ kf 1 r = kf 0 r
    obtain ⟨a, b⟩ := F.2.2.2.2.1
    --> a : nK 1 = nK 0;  b : ∀ k < nK 0, kc 1 k = kc 0 k ∧ kb 1 k = kb 0 k
    rw [kf, a]; /-> ⊢ ∑ k ∈ range (nK 0), kc 1 k * rexp (-kb 1 k * r ^ 2) = kf 0 r -/ exact sum_congr rfl fun k hk => by simp only [b k (mem_range.1 hk)]
  have p (i) : 0 ≤ wm i := by simp only [wm]; /-> ⊢ 0 ≤ if i = 0 ∨ i = wN then 0 else rexp (7 * (↑i / 450000 - 1) + 3 * (↑i / 450000 - 1) ^ 7) -/ positivity
  obtain ⟨i, hi, a, b⟩ : ∃ i < wN, wm i ≤ r ∧ (wm (i+1) = 0 ∨ r ≤ wm (i+1)) := by
    by_contra! h
    --> h : ∀ i < wN, wm i ≤ r → wm (i + 1) ≠ 0 ∧ wm (i + 1) < r  ⊢ False
    have k (i) (hi : i < wN) : wm i ≤ r := by
      induction i with
      --> hi : 0 < wN  ⊢ wm 0 ≤ r
      | zero => simp [wm, hr.le]
      --> ih : i < wN → wm i ≤ r;  hi : i + 1 < wN  ⊢ wm (i + 1) ≤ r
      | succ i ih => exact (h i (by omega) (ih (by omega))).2.le
    exact (h 899999 (by decide) (k _ (by decide))).1 (by simp [wm, wN])
  have A : wA (wm i) (wm (i+1)) ≤ 1*kf 0 r := Minorant.le (f := fun r => 1*kf 0 r) (g := fun j => wm (i+j)) (m := 1) (mPG 0 1 2 _) (fun j hj => by interval_cases j; exact le_rfl) one_pos (p _) hr a b
  have B : wB (wm i) (wm (i+1)) ≤ _ := Minorant.le (g := fun j => wm (i+j)) (m := 1) ((minorant_poles 0 1 (by simp)).add (mPG 5 (-1) 2 _)) (fun j hj => by interval_cases j; exact le_rfl) one_pos (p _) hr a b
  --> B : wB (wm i) (wm (i + 1)) ≤ 0 / r ^ 2 + 1 / r + -1 * kf 5 r
  obtain ⟨c, d⟩ := le_min_iff.1 (F.2.2.2.2.2.1 i hi)
  --> c : 0 ≤ wA (wm i) (wm (i + 1)) - 1e-6
  --> d : 0 ≤ wA (wm i) (wm (i + 1)) * (wB (wm i) (wm (i + 1)) + 1e-3) - 1
  rw [e]; simp only [zero_div] at B
  --> B : wB (wm i) (wm (i + 1)) ≤ 0 + 1 / r + -1 * kf 5 r
  --> ⊢ 0 < kf 0 r ∧ 1 ≤ kf 0 r * (1 / r - kf 5 r + 1e-3)
  have z : 0 < wA (wm i) (wm (i+1)) := by linarith
  exact ⟨by linarith, (sub_nonneg.1 d).trans (mul_le_mul (by linarith) (by linarith) (by nlinarith) (by linarith))⟩
lemma onsa (g) (x : Config 14) : ∑ i, ∑ c ∈ range 3, zc c*UU ‖x i-ax (zp g c)‖-ons g ≤ ∑ i, ∑ j ∈ Iio i, kf 5 ‖x i-x j‖ := by
  simp only [UU, kf, ons, mul_sum, sum_comm (t := range (nK 5))]; rw [← sum_sub_distrib]; refine sum_le_sum fun k hk => ?_
  --> k : ℕ;  hk : k ∈ range (nK 5)
  --> ⊢ ∑ x_1, ∑ x_2 ∈ range 3, zc x_2 * (oc k (s0 k + (s0 k + sw)) * rexp (-(1 / (s0 k + (s0 k + sw))) * ‖x x_1 - ax (zp g x_2)‖ ^ 2)) - (7 * kc 5 k + (∑ a ∈ range 3, ∑ b ∈ range 3, zc a * zc b * oc k (s0 k + sw + (s0 k + sw)) * rexp (-(zp g a - zp g b) ^ 2 / (s0 k + sw + (s0 k + sw)))) / 2) ≤ ∑ x_1, ∑ x_2 < x_1, kc 5 k * rexp (-kb 5 k * ‖x x_1 - x x_2‖ ^ 2)
  rw [mem_range] at hk
  --> hk : k < nK 5
  have s := s0p F hk; have w := F.1.2.2.2.1; obtain ⟨b, c⟩ := F.1.2.2.2.2 k hk
  --> s : 0 < s0 k;  w : 0 < sw;  b : 0 < kb 5 k;  c : 0 ≤ kc 5 k
  have K := ((posKernel_cloud_overlap (X := Space × Bool) Prod.fst (s := fun x => if x.2 then s0 k+sw else s0 k) (fun x => by positivity)).const_mul
    (a := kc 5 k*√(s0 k+s0 k)^3) (by positivity)).onsager (fun i => (x i, false)) (range 3) zc fun c => (ax (zp g c), true)
  have e (r : ℝ) : kc 5 k*√(s0 k+s0 k)^3*(exp (-r^2/(s0 k+s0 k))/√(s0 k+s0 k)^3) = kc 5 k*exp (-kb 5 k*r^2) := by
    rw [show -r^2/(s0 k+s0 k) = -kb 5 k*r^2 by unfold s0; field_simp; ring]; /-> ⊢ kc 5 k * √(s0 k + s0 k) ^ 3 * (rexp (-kb 5 k * r ^ 2) / √(s0 k + s0 k) ^ 3) = kc 5 k * rexp (-kb 5 k * r ^ 2) -/ field_simp
  have n (a b : ℝ) : ‖ax a-ax b‖^2 = (a-b)^2 := by rw [nax]; /-> ⊢ (ax a).ofLp 0 ^ 2 + (ax a).ofLp 1 ^ 2 + ((ax a).ofLp 2 - b) ^ 2 = (a - b) ^ 2 -/ simp [ax]
  simp only [Bool.false_eq_true, if_true, if_false, e, n, sum_sub_distrib] at K
  refine le_trans (le_of_eq ?_) K
  --> ⊢ … = ∑ x_1, ∑ x_2 ∈ range 3, zc x_2 * (kc 5 k * √(s0 k + s0 k) ^ 3 * (rexp (-‖x x_1 - ax (zp g x_2)‖ ^ 2 / (s0 k + (s0 k + sw))) / √(s0 k + (s0 k + sw)) ^ 3)) - ∑ x_1, kc 5 k * rexp (-kb 5 k * ‖x x_1 - x x_1‖ ^ 2) / 2 - (∑ x ∈ range 3, ∑ x_1 ∈ range 3, zc x * (kc 5 k * √(s0 k + s0 k) ^ 3 * (rexp (-(zp g x - zp g x_1) ^ 2 / (s0 k + sw + (s0 k + sw))) / √(s0 k + sw + (s0 k + sw)) ^ 3)) * zc x_1) / 2
  rw [sub_sub]; congr 1
  --> ⊢ ∑ x_1, ∑ x_2 ∈ range 3, zc x_2 * (oc k (s0 k + (s0 k + sw)) * rexp (-(1 / (s0 k + (s0 k + sw))) * ‖x x_1 - ax (zp g x_2)‖ ^ 2)) = ∑ x_1, ∑ x_2 ∈ range 3, zc x_2 * (kc 5 k * √(s0 k + s0 k) ^ 3 * (rexp (-‖x x_1 - ax (zp g x_2)‖ ^ 2 / (s0 k + (s0 k + sw))) / √(s0 k + (s0 k + sw)) ^ 3))
  · refine sum_congr rfl fun _ _ => sum_congr rfl fun _ _ => ?_
    --> x✝³ : Fin 14;  x✝² : x✝³ ∈ univ;  x✝ : x✝¹ ∈ range 3
    --> ⊢ zc x✝¹ * (oc k (s0 k + (s0 k + sw)) * rexp (-(1 / (s0 k + (s0 k + sw))) * ‖x x✝³ - ax (zp g x✝¹)‖ ^ 2)) = zc x✝¹ * (kc 5 k * √(s0 k + s0 k) ^ 3 * (rexp (-‖x x✝³ - ax (zp g x✝¹)‖ ^ 2 / (s0 k + (s0 k + sw))) / √(s0 k + (s0 k + sw)) ^ 3))
    unfold oc; generalize s0 k+(s0 k+sw) = u; /-> u : ℝ  ⊢ zc x✝¹ * (kc 5 k * √(s0 k + s0 k) ^ 3 / √u ^ 3 * rexp (-(1 / u) * ‖x x✝³ - ax (zp g x✝¹)‖ ^ 2)) = zc x✝¹ * (kc 5 k * √(s0 k + s0 k) ^ 3 * (rexp (-‖x x✝³ - ax (zp g x✝¹)‖ ^ 2 / u) / √u ^ 3)) -/ ring_nf
  --> ⊢ 7 * kc 5 k + … = … + …
  congr 1
  --> ⊢ 7 * kc 5 k = ∑ x_1, kc 5 k * rexp (-kb 5 k * ‖x x_1 - x x_1‖ ^ 2) / 2
  · simp; /-> ⊢ 7 * kc 5 k = 14 * (kc 5 k / 2) -/ ring
  --> ⊢ (∑ a ∈ range 3, ∑ b ∈ range 3, zc a * zc b * oc k (s0 k + sw + (s0 k + sw)) * rexp (-(zp g a - zp g b) ^ 2 / (s0 k + sw + (s0 k + sw)))) / 2 = (∑ x ∈ range 3, ∑ x_1 ∈ range 3, zc x * (kc 5 k * √(s0 k + s0 k) ^ 3 * (rexp (-(zp g x - zp g x_1) ^ 2 / (s0 k + sw + (s0 k + sw))) / √(s0 k + sw + (s0 k + sw)) ^ 3)) * zc x_1) / 2
  congr 1; refine sum_congr rfl fun _ _ => sum_congr rfl fun _ _ => ?_
  --> x✝² : x✝³ ∈ range 3;  x✝ : x✝¹ ∈ range 3
  --> ⊢ zc x✝³ * zc x✝¹ * oc k (s0 k + sw + (s0 k + sw)) * rexp (-(zp g x✝³ - zp g x✝¹) ^ 2 / (s0 k + sw + (s0 k + sw))) = zc x✝³ * (kc 5 k * √(s0 k + s0 k) ^ 3 * (rexp (-(zp g x✝³ - zp g x✝¹) ^ 2 / (s0 k + sw + (s0 k + sw))) / √(s0 k + sw + (s0 k + sw)) ^ 3)) * zc x✝¹
  unfold oc; /-> ⊢ zc x✝³ * zc x✝¹ * (kc 5 k * √(s0 k + s0 k) ^ 3 / √(s0 k + sw + (s0 k + sw)) ^ 3) * … = … -/ ring
end HC
end
end

-- Module Ra
def Ra.Facts : Prop :=
  (((Numerics.«rm» (0 : ℕ)) = (0 : ℝ)) ∧ (((Numerics.«rn» (5 : ℕ)) = (0 : ℕ)) ∧ ((0 : ℝ) ≤ (∑ «k» ∈ Finset.range (Numerics.«nK» (4 : ℕ)), (if ((Numerics.«kb» (4 : ℕ) «k») = (0 : ℝ)) then (Numerics.«kc» (4 : ℕ) «k») else (min (0 : ℝ) ((Numerics.«kc» (4 : ℕ) «k») * (Real.exp … (the rest restates the numerics in Lean)
section
noncomputable section
namespace HC
open QM Numerics Finset Real
lemma minb {a x b : ℝ} (c : ℝ) (h : a ≤ x) (k : x ≤ b) : min (a*c) (b*c) ≤ x*c := by
  rcases le_total 0 c with h0 | h0
  · exact min_le_of_left_le (by nlinarith)
  · exact min_le_of_right_le (by nlinarith)
@[fun_prop] lemma ckf (s) : Continuous (kf s) := by unfold kf; /-> ⊢ Continuous fun r => ∑ k ∈ range (nK s), kc s k * rexp (-kb s k * r ^ 2) -/ fun_prop
lemma emono (s k) {a b : ℝ} (h : 0 ≤ a) (l : a ≤ b) : exp (-kb s k*b^2) ≤ exp (-kb s k*a^2) :=
  exp_le_exp.2 (by nlinarith [kb0 s k, pow_le_pow_left₀ h l 2])
lemma radial (F : Ra.Facts) {l} (hl : l < 6) {R : ℝ → ℝ} (hR : Test R) (hz : ∀ k < rn l, R (rm (rj l k)) = 0) :
    0 ≤ radialEnergy (fun _ => 1) (kf 4) l R := by
  obtain ⟨⟨z, -, tl⟩, H, -⟩ := F
  --> z : rm 0 = 0
  --> tl : 0 ≤ ∑ k ∈ range (nK 4), if kb 4 k = 0 then kc 4 k else min 0 (kc 4 k * rexp (-kb 4 k * rm rN ^ 2))
  --> H : ∀ l < 6, 0 ≤ rq l rN ∧ ∀ i < rN, rm i < rm (i + 1) ∧ max (rq l i + rq l i ^ 2) (re l i + re l i ^ 2) + max (rm i * rs l i) (rm (i + 1) * rs l i) ≤ ↑l * (↑l + 1) + 2 * min (rm i ^ 2 * vl i) (rm (i + 1) ^ 2 * vl i) ∧ (rq l (i + 1) = re l i ∨ (∑ k ∈ range (rn l), if rj l k = i + 1 then 1 else 0) ≠ 0)
  obtain ⟨pn, H⟩ := H l hl
  --> pn : 0 ≤ rq l rN
  --> H : ∀ i < rN, rm i < rm (i + 1) ∧ max (rq l i + rq l i ^ 2) (re l i + re l i ^ 2) + max (rm i * rs l i) (rm (i + 1) * rs l i) ≤ ↑l * (↑l + 1) + 2 * min (rm i ^ 2 * vl i) (rm (i + 1) ^ 2 * vl i) ∧ (rq l (i + 1) = re l i ∨ (∑ k ∈ range (rn l), if rj l k = i + 1 then 1 else 0) ≠ 0)
  have c := hR.smooth.continuous
  --> c : Continuous R
  have c' := hR.smooth.continuous_deriv (by simp)
  --> c' : Continuous (deriv R)
  let f (r : ℝ) := 1*((r^2*deriv R r^2+l*(l+1)*R r^2)/2)+r^2*kf 4 r*R r^2
  have fi : Integrable f := Continuous.integrable_of_hasCompactSupport (by fun_prop) (hR.compact.mono' fun x hx => by
    --> x : ℝ;  hx : x ∈ Function.support f  ⊢ x ∈ tsupport R
    by_contra h; apply hx
    --> h : x ∉ tsupport R  ⊢ f x = 0
    have : deriv R x = 0 := by by_contra k; /-> k : ¬deriv R x = 0  ⊢ False -/ exact h (support_deriv_subset k)
    simp [f, this, image_eq_zero_of_notMem_tsupport h])
  have I (i) (hi : i ≤ rN) : 0 ≤ rm i ∧ rm i*rq l i*R (rm i)^2/2 ≤ ∫ r in 0..rm i, f r := by
    induction i with
    --> hi : 0 ≤ rN  ⊢ 0 ≤ rm 0 ∧ rm 0 * rq l 0 * R (rm 0) ^ 2 / 2 ≤ ∫ (r : ℝ) in 0..rm 0, f r
    | zero => simp [z]
    | succ i ih =>
      --> ih : i ≤ rN → 0 ≤ rm i ∧ rm i * rq l i * R (rm i) ^ 2 / 2 ≤ ∫ (r : ℝ) in 0..rm i, f r
      --> hi : i + 1 ≤ rN
      --> ⊢ 0 ≤ rm (i + 1) ∧ rm (i + 1) * rq l (i + 1) * R (rm (i + 1)) ^ 2 / 2 ≤ ∫ (r : ℝ) in 0..rm (i + 1), f r
      obtain ⟨a0, ih⟩ := ih (by omega)
      --> a0 : 0 ≤ rm i;  ih : rm i * rq l i * R (rm i) ^ 2 / 2 ≤ ∫ (r : ℝ) in 0..rm i, f r
      obtain ⟨lt, C, J⟩ := H i hi
      --> lt : rm i < rm (i + 1)
      --> C : max (rq l i + rq l i ^ 2) (re l i + re l i ^ 2) + max (rm i * rs l i) (rm (i + 1) * rs l i) ≤ ↑l * (↑l + 1) + 2 * min (rm i ^ 2 * vl i) (rm (i + 1) ^ 2 * vl i)
      --> J : rq l (i + 1) = re l i ∨ (∑ k ∈ range (rn l), if rj l k = i + 1 then 1 else 0) ≠ 0
      refine ⟨by linarith, ?_⟩
      --> ⊢ rm (i + 1) * rq l (i + 1) * R (rm (i + 1)) ^ 2 / 2 ≤ ∫ (r : ℝ) in 0..rm (i + 1), f r
      let p (r) := rq l i+rs l i*(r-rm i)
      have pe : p (rm (i+1)) = re l i := by have := sub_pos.2 lt; simp only [p, rs]; field_simp; /-> this : 0 < rm (i + 1) - rm i  ⊢ rq l i + (re l i - rq l i) = re l i -/ ring
      have D (r) : HasDerivAt (fun r => r*p r*R r^2/2) (((p r+r*rs l i)*R r^2+2*r*p r*R r*deriv R r)/2) r :=
        ((((hasDerivAt_id' r).mul ((((hasDerivAt_id' r).sub_const (rm i)).const_mul (rs l i)).const_add (rq l i))).mul
          ((hR.smooth.differentiable (by simp) r).hasDerivAt.pow 2)).div_const 2).congr_deriv (by simp [p]; /-> r : ℝ  ⊢ r * (rq l i + rs l i * (r - rm i)) * (2 * R r * deriv R r) = 2 * r * (rq l i + rs l i * (r - rm i)) * R r * deriv R r -/ ring)
      have K := intervalIntegral.sub_le_integral_of_hasDeriv_right_of_le lt.le (fun r _ => (D r).continuousAt.continuousWithinAt) (fun r _ => (D r).hasDerivWithinAt) fi.integrableOn (fun r ⟨x, y⟩ => by
        --> r : ℝ;  x✝ : r ∈ Set.Ioo (rm i) (rm (i + 1));  x : rm i < r;  y : r < rm (i + 1)
        --> ⊢ ((p r + r * rs l i) * R r ^ 2 + 2 * r * p r * R r * deriv R r) / 2 ≤ f r
        have v : vl i ≤ kf 4 r := sum_le_sum fun k _ => by
          --> k : ℕ;  x✝ : k ∈ range (nK 4)
          --> ⊢ min (kc 4 k * rexp (-kb 4 k * rm i ^ 2)) (kc 4 k * rexp (-kb 4 k * rm (i + 1) ^ 2)) ≤ kc 4 k * rexp (-kb 4 k * r ^ 2)
          simpa only [mul_comm _ (kc 4 k), min_comm] using minb (kc 4 k) (emono 4 k (a0.trans x.le) y.le) (emono 4 k a0 x.le)
        have A := minb (vl i) (pow_le_pow_left₀ a0 x.le 2) (pow_le_pow_left₀ (a0.trans x.le) y.le 2)
        --> A : min (rm i ^ 2 * vl i) (rm (i + 1) ^ 2 * vl i) ≤ r ^ 2 * vl i
        have B := minb (-rs l i) x.le y.le
        --> B : min (rm i * -rs l i) (rm (i + 1) * -rs l i) ≤ r * -rs l i
        simp only [mul_neg, min_neg_neg] at B
        --> B : -max (rm i * rs l i) (rm (i + 1) * rs l i) ≤ -(r * rs l i)
        have P : p r+p r^2 ≤ max (rq l i+rq l i^2) (re l i+re l i^2) := by
          rw [← pe]; by_contra! h; rw [max_lt_iff] at h; simp only [p] at h
          --> h : rq l i + rq l i ^ 2 < rq l i + rs l i * (r - rm i) + (rq l i + rs l i * (r - rm i)) ^ 2 ∧ rq l i + rs l i * (rm (i + 1) - rm i) + (rq l i + rs l i * (rm (i + 1) - rm i)) ^ 2 < rq l i + rs l i * (r - rm i) + (rq l i + rs l i * (r - rm i)) ^ 2
          --> ⊢ False
          nlinarith [mul_pos (sub_pos.2 h.1) (sub_pos.2 y), mul_pos (sub_pos.2 h.2) (sub_pos.2 x), mul_nonneg (mul_pos (mul_pos (sub_pos.2 x) (sub_pos.2 y)) (sub_pos.2 lt)).le (sq_nonneg (rs l i))]
        have Q : p r+p r^2+r*rs l i ≤ l*(l+1)+2*r^2*kf 4 r := by linarith [mul_le_mul_of_nonneg_left v (sq_nonneg r)]
        simp only [f]; /-> ⊢ … ≤ 1 * ((r ^ 2 * deriv R r ^ 2 + ↑l * (↑l + 1) * R r ^ 2) / 2) + r ^ 2 * kf 4 r * R r ^ 2 -/ linarith [mul_le_mul_of_nonneg_right Q (sq_nonneg (R r)), sq_nonneg (r*deriv R r-p r*R r)])
      --> K : rm (i + 1) * p (rm (i + 1)) * R (rm (i + 1)) ^ 2 / 2 - rm i * p (rm i) * R (rm i) ^ 2 / 2 ≤ ∫ (y : ℝ) in rm i..rm (i + 1), f y
      rw [← intervalIntegral.integral_add_adjacent_intervals (b := rm i) fi.intervalIntegrable fi.intervalIntegrable]
      --> ⊢ … ≤ (∫ (x : ℝ) in 0..rm i, f x) + ∫ (x : ℝ) in rm i..rm (i + 1), f x
      rw [pe] at K; simp only [p] at K
      --> K : rm (i + 1) * re l i * R (rm (i + 1)) ^ 2 / 2 - rm i * (rq l i + rs l i * (rm i - rm i)) * R (rm i) ^ 2 / 2 ≤ ∫ (y : ℝ) in rm i..rm (i + 1), f y
      rcases J with J | J
      --> J : rq l (i + 1) = re l i
      · rw [J]; /-> ⊢ rm (i + 1) * re l i * R (rm (i + 1)) ^ 2 / 2 ≤ … -/ linarith
      --> J : (∑ k ∈ range (rn l), if rj l k = i + 1 then 1 else 0) ≠ 0
      · obtain ⟨k, hk, e⟩ := exists_ne_zero_of_sum_ne_zero J
        --> k : ℕ;  hk : k ∈ range (rn l);  e : (if rj l k = i + 1 then 1 else 0) ≠ 0
        have := hz k (mem_range.1 hk); rw [show rj l k = i+1 by simpa using e] at this
        --> this : R (rm (i + 1)) = 0
        rw [this] at K ⊢; /-> K : rm (i + 1) * re l i * 0 ^ 2 / 2 - … ≤ ∫ (y : ℝ) in rm i..rm (i + 1), f y  ⊢ rm (i + 1) * rq l (i + 1) * 0 ^ 2 / 2 ≤ (∫ (x : ℝ) in 0..rm i, f x) + ∫ (x : ℝ) in rm i..rm (i + 1), f x -/ linarith
  obtain ⟨a0, I⟩ := I _ le_rfl
  --> a0 : 0 ≤ rm rN;  I : rm rN * rq l rN * R (rm rN) ^ 2 / 2 ≤ ∫ (r : ℝ) in 0..rm rN, f r
  change 0 ≤ ∫ r in Set.Ioi 0, f r
  rw [← intervalIntegral.integral_interval_add_Ioi (b := rm rN) fi.integrableOn fi.integrableOn]
  --> ⊢ 0 ≤ (∫ (x : ℝ) in 0..rm rN, f x) + ∫ (x : ℝ) in Set.Ioi (rm rN), f x ∂volume
  refine add_nonneg (le_trans (by positivity) I) (setIntegral_nonneg measurableSet_Ioi fun r hr => ?_)
  --> r : ℝ;  hr : r ∈ Set.Ioi (rm rN)  ⊢ 0 ≤ f r
  have : 0 ≤ kf 4 r := tl.trans (sum_le_sum fun k _ => by
    --> k : ℕ;  x✝ : k ∈ range (nK 4)
    --> ⊢ (if kb 4 k = 0 then kc 4 k else min 0 (kc 4 k * rexp (-kb 4 k * rm rN ^ 2))) ≤ kc 4 k * rexp (-kb 4 k * r ^ 2)
    split_ifs with h
    --> h : kb 4 k = 0  ⊢ kc 4 k ≤ kc 4 k * rexp (-kb 4 k * r ^ 2)
    · simp [h]
    --> h : ¬kb 4 k = 0  ⊢ min 0 (kc 4 k * rexp (-kb 4 k * rm rN ^ 2)) ≤ kc 4 k * rexp (-kb 4 k * r ^ 2)
    · simpa only [mul_comm _ (kc 4 k), mul_zero] using minb (kc 4 k) (exp_pos _).le (emono 4 k a0 (le_of_lt hr)))
  simp only [f]; /-> ⊢ 0 ≤ 1 * ((r ^ 2 * deriv R r ^ 2 + ↑l * (↑l + 1) * R r ^ 2) / 2) + r ^ 2 * kf 4 r * R r ^ 2 -/ positivity
lemma count (F : Ra.Facts) (z) : IndexLE Trial (fun f => form₁ (kv 4 z) f f) rT := by
  have w : Weight (kv 4 z) := by fun_prop
  suffices FewBelow Test (form₁ (kv 4 z)) 0 rT by simpa [FewBelow] using fewBelow_trial w this
  refine IndexLE.of_conditions (isL2Form_form₁ w).test.toIsSubspace ((range 5).sigma fun l => Icc (-l : ℤ) l ×ˢ range (rn l))
    (fun a f => partialWave (ax z) a.1 a.2.1 f (rm (rj a.1 a.2.2))) (fun a _ t f g hf hg => ?_) ?_ fun f hf h => ?_
  --> a : (_ : ℕ) × ℤ × ℕ;  x✝ : a ∈ (range 5).sigma fun l => Icc (-↑l) ↑l ×ˢ range (rn l);  t : ℝ
  --> f g : Space → ℝ;  hf : Test f;  hg : Test g
  --> ⊢ (fun f => partialWave (ax z) a.fst a.snd.1 f (rm (rj a.fst a.snd.2))) (t • f + g) = t * (fun f => partialWave (ax z) a.fst a.snd.1 f (rm (rj a.fst a.snd.2))) f + (fun f => partialWave (ax z) a.fst a.snd.1 f (rm (rj a.fst a.snd.2))) g
  · have := hf.smooth.continuous; have := hg.smooth.continuous
    --> this✝ : Continuous f;  this : Continuous g
    simp only [partialWave, Pi.add_apply, Pi.smul_apply, smul_eq_mul, mul_add, mul_left_comm _ t]
    --> ⊢ ∫ (ω : Space), t * (solidHarmonic a.fst a.snd.1 ω * f (ax z + rm (rj a.fst a.snd.2) • ω)) + solidHarmonic a.fst a.snd.1 ω * g (ax z + rm (rj a.fst a.snd.2) • ω) ∂solidAngle = t * ∫ (ω : Space), solidHarmonic a.fst a.snd.1 ω * f (ax z + rm (rj a.fst a.snd.2) • ω) ∂solidAngle + ∫ (ω : Space), solidHarmonic a.fst a.snd.1 ω * g (ax z + rm (rj a.fst a.snd.2) • ω) ∂solidAngle
    rw [integral_add, integral_const_mul] <;> exact integrable_solidAngle (by fun_prop)
  --> ⊢ #((range 5).sigma fun l => Icc (-↑l) ↑l ×ˢ range (rn l)) ≤ rT
  · simp [rT, sum_range_succ]
  --> f : Space → ℝ;  hf : Test f
  --> h : ∀ a ∈ (range 5).sigma fun l => Icc (-↑l) ↑l ×ˢ range (rn l), partialWave (ax z) a.fst a.snd.1 f (rm (rj a.fst a.snd.2)) = 0
  --> ⊢ 0 ≤ form₁ (kv 4 z) f f - 0 * ∫ (x : Space), f x ^ 2
  · have := sum_radialEnergy_le (w := fun _ => 1) (v := kf 4) (ax z) 5 hf (by simp) (continuous_const.locallyIntegrable) (Continuous.locallyIntegrable (by fun_prop)) measurable_const (ckf 4).measurable
      fun R hR => radial F (by simp) hR (by simp [F.1.2.1])
    --> this : ∑ l ∈ range 5, ∑ m ∈ Icc (-↑l) ↑l, radialEnergy (fun x => 1) (kf 4) l (partialWave (ax z) l m f) ≤ ∫ (x : Space), 1 * (gradSq f x / 2) + kf 4 ‖x - ax z‖ * f x ^ 2
    refine le_trans (sum_nonneg fun l hl => sum_nonneg fun m hm => radial F (by simp at hl; omega) (by fun_prop) fun k hk => h ⟨l,m,k⟩ (mem_sigma.2 ⟨hl, mem_product.2 ⟨hm, mem_range.2 hk⟩⟩)) (this.trans_eq ?_)
    --> ⊢ ∫ (x : Space), 1 * (gradSq f x / 2) + kf 4 ‖x - ax z‖ * f x ^ 2 = …
    simp [form₁, gradSq, kv_eq, sq, sum_div]
lemma crude (F : Ra.Facts) (z) {ι : Type} (s : Finset ι) (u : ι → Space → ℝ) (hu : ∀ i, Trial (u i)) (hs : rT ≤ s.card)
    (h : ∀ x : ι → ℝ, ∑ i ∈ s, x i^2 ≤ -∑ i ∈ s, ∑ j ∈ s, x i*form₁ (kv 4 z) (u i) (u j)*x j) {f} (hf : Trial f) :
    0 ≤ form₁ (kv 4 z) f f+∑ i ∈ s, form₁ (kv 4 z) (u i) f^2 := by
  classical
  have Q := (isL2Form_form₁ (v := kv 4 z) (by fun_prop)).toIsForm
  --> Q : IsForm Trial (form₁ (kv 4 z))
  have I : IndexLE Trial (fun f => form₁ (kv 4 z) f f) s.card := by
    obtain ⟨d, e⟩ := Nat.exists_eq_add_of_le hs
    --> d : ℕ;  e : #s = rT + d
    simpa [e] using (count F z).add (r := fun _ => 0) (n := d) ⟨0, by simp⟩
  let U (i : ℕ) := if h : i < s.card then u (s.equivFin.symm ⟨i, h⟩) else f
  let e (a : ι) : ℕ := if h : a ∈ s then s.equivFin ⟨a, h⟩ else 0
  have S (G : ℕ → (Space → ℝ) → ℝ) : ∑ i ∈ range s.card, G i (U i) = ∑ a ∈ s, G (e a) (u a) := by
    rw [sum_range, ← s.equivFin.sum_comp, ← sum_coe_sort s]; /-> ⊢ ∑ i, G (↑(s.equivFin i)) (U ↑(s.equivFin i)) = ∑ i, G (e ↑i) (u ↑i) -/ exact sum_congr rfl fun a _ => by simp [U, e]
  have := Q.finite_rank_le (u := U) (d := fun _ => 1) I (fun i hi => by simp [U, hi, hu]) (by simp) (fun x => by
    --> x : ℕ → ℝ
    change 0 ≤ quad _ _ x
    --> ⊢ 0 ≤ quad (#s) (fun i j => -form₁ (kv 4 z) (U i) (U j) - if i = j then 1 else 0) x
    rw [quad_sub, quad_neg, quad_diagonal, quad, S fun i v => ∑ j ∈ range s.card, x i*form₁ (kv 4 z) v (U j)*x j, S fun i _ => 1*x i^2]
    --> ⊢ 0 ≤ -∑ a ∈ s, ∑ j ∈ range #s, x (e a) * form₁ (kv 4 z) (u a) (U j) * x j - ∑ a ∈ s, 1 * x (e a) ^ 2
    simp only [fun a v => S fun j w => a*form₁ (kv 4 z) v w*x j, one_mul]
    --> ⊢ 0 ≤ -∑ x_1 ∈ s, ∑ a ∈ s, x (e x_1) * form₁ (kv 4 z) (u x_1) (u a) * x (e a) - ∑ x_1 ∈ s, x (e x_1) ^ 2
    linarith [h fun a => x (e a)]) f hf
  --> this : 0 ≤ form₁ (kv 4 z) f f + ∑ i ∈ range #s, form₁ (kv 4 z) (U i) f ^ 2 / 1
  simpa only [div_one, S fun _ v => form₁ (kv 4 z) v f^2] using this
end HC
end
end

-- Module On
def On.Facts : Prop :=
  (((0 : ℝ) < (Numerics.«dlt»)) ∧ (∀ «s» : ℕ, «s» < (10 : ℕ) → (((Numerics.«nP» «s») ≤ (Numerics.«nA» «s»)) ∧ (((Numerics.«nC» «s») ≤ (Numerics.«ny» «s»)) ∧ (∀ «j» : ℕ, «j» < (Numerics.«nC» «s») → ((Numerics.«cen» «s» «j») = (3 : ℕ))))))) ∧
  (∀ «g» : ℕ, «g» < (2 : ℕ) → … (the rest restates the numerics in Lean)
section
noncomputable section
namespace HC
open QM Numerics Finset Real
def ip (f g : Space → ℝ) := ∫ x, f x*g x
lemma ipc (f g) : ip f g = ip g f := by simp only [ip, mul_comm]
lemma ips {ι} (s : Finset ι) (c : ι → ℝ) {u : ι → Space → ℝ} {f} (hu : ∀ i, Trial (u i)) (hf : Trial f) :
    ip (fun x => ∑ i ∈ s, c i*u i x) f = ∑ i ∈ s, c i*ip (u i) f := by
  simp only [ip, sum_mul, mul_assoc, ← integral_const_mul]; /-> ⊢ ∫ (x : Space), ∑ x_1 ∈ s, c x_1 * (u x_1 x * f x) = ∑ i ∈ s, ∫ (a : Space), c i * (u i a * f a) -/ exact integral_finsetSum _ (by intros; /-> i✝ : ι;  a✝ : i✝ ∈ s  ⊢ Integrable (fun x => c i✝ * (u i✝ x * f x)) volume -/ fun_prop)
lemma ipss {ι} (s : Finset ι) (c : ι → ℝ) {u w : ι → Space → ℝ} (hu : ∀ i, Trial (u i)) (hw : ∀ i, Trial (w i)) (t : Finset ι) (d : ι → ℝ) :
    ip (fun x => ∑ i ∈ s, c i*u i x) (fun x => ∑ i ∈ t, d i*w i x) = ∑ i ∈ s, ∑ j ∈ t, c i*ip (u i) (w j)*d j :=
  integral_sum_mul_sum _ _ _ _ (by intros; /-> i✝ : ι;  a✝¹ : i✝ ∈ s;  j✝ : ι;  a✝ : j✝ ∈ t  ⊢ Integrable (fun x => u i✝ x * w j✝ x) volume -/ fun_prop)
lemma ipa {f g h} (hf : Trial f) (hg : Trial g) (hh : Trial h) : ip (fun x => f x+g x) h = ip f h+ip g h := by
  simp only [ip, add_mul]; exact integral_add (by fun_prop) (by fun_prop)
lemma tri (n) (f : ℕ → ℕ → ℝ) (h : ∀ i j, f i j = f j i) : ∑ k ∈ range n, (f k k+2*∑ l ∈ range k, f k l) = ∑ k ∈ range n, ∑ l ∈ range n, f k l := by
  induction n with
  | zero => simp
  | succ n ih => rw [sum_range_succ, ih]; simp only [sum_range_succ, sum_add_distrib, h _ n]; ring
lemma tri2 (n) (f w : ℕ → ℕ → ℝ) (h : ∀ i j, w i j = f i j+f j i) : ∑ k ∈ range n, (f k k+∑ l ∈ range k, w k l) = ∑ k ∈ range n, ∑ l ∈ range n, f k l := by
  induction n with
  --> ⊢ ∑ k ∈ range 0, (f k k + ∑ l ∈ range k, w k l) = ∑ k ∈ range 0, ∑ l ∈ range 0, f k l
  | zero => simp
  --> ih : ∑ k ∈ range n, (f k k + ∑ l ∈ range k, w k l) = ∑ k ∈ range n, ∑ l ∈ range n, f k l
  --> ⊢ ∑ k ∈ range (n + 1), (f k k + ∑ l ∈ range k, w k l) = ∑ k ∈ range (n + 1), ∑ l ∈ range (n + 1), f k l
  | succ n ih => rw [sum_range_succ, ih]; simp only [sum_range_succ, sum_add_distrib, h]; /-> ⊢ ∑ k ∈ range n, ∑ l ∈ range n, f k l + (f n n + (∑ x ∈ range n, f n x + ∑ x ∈ range n, f x n)) = ∑ k ∈ range n, ∑ l ∈ range n, f k l + ∑ x ∈ range n, f n x + (∑ x ∈ range n, f x n + f n n) -/ ring
lemma PFe (s a b h z) : PF s a b h z = ∑ k ∈ range (nK 4), kc 4 k*Jp s a b (q0 s h a) (q1 s h a) 1 0 0 0 (kb 4 k) z := by
  simp only [PF, mul_sum]; refine sum_congr rfl fun k _ => ?_
  --> k : ℕ;  x✝ : k ∈ range (nK 4)  ⊢ (long)
  simp only [Jp, JJ, q0, q1, zero_mul, add_zero, mul_zero]
  generalize J0 _ _ _ _ = J; generalize ex s a+ex s b+kb 4 k = P
  --> J P : ℝ  ⊢ (long)
  split_ifs <;> ring
def da (g α h a : ℕ) := Tp g α a (q0 (5*g+mo α) h a) (q1 (5*g+mo α) h a) 0 0
def db (g α c a : ℕ) (x : Space) := kv 4 (zp g c) x*bp g α a x
@[fun_prop] lemma tda (g α h a) : Trial (da g α h a) := tTp _ _ _ _ _ _ le_rfl
@[fun_prop] lemma tdb (g α h a) : Trial (db g α h a) := (tbp ..).tempered_mul (tkv ..)
def dc (g α c a : ℕ) : Space → ℝ := if c < 3 then fun x => da g α (c/3) a x+db g α c a x else da g α (c/3) a
@[fun_prop] lemma tdc (g α h a) : Trial (dc g α h a) := by unfold dc; /-> ⊢ Trial (if h < 3 then fun x => da g α (h / 3) a x + db g α h a x else da g α (h / 3) a) -/ split_ifs <;> fun_prop
lemma dbe (g α c a) : db g α c a = fun x => ∑ j ∈ range (nK 4), kc 4 j*Tp g α a 1 0 (kb 4 j) (zp g c) x := funext fun _ => kvT ..
section
variable (G : Ga.Facts) {g α β : ℕ} (hα : α < 9) (hβ : β < 9)
include G hα hβ
lemma dadb {a b} (ha : a < nA (5*g+mo α)) (hb : b < nA (5*g+mo β)) (h d) : ip (da g α h a) (db g β d b) = if α = β then PV g (mo α) a b h d else 0 := by
  rw [ipc, dbe, ips _ _ (fun _ => tTp _ _ _ _ _ _ (kb0 ..)) (tda ..)]
  --> ⊢ ∑ i ∈ range (nK 4), kc 4 i * ip (Tp g β b 1 0 (kb 4 i) (zp g d)) (da g α h a) = …
  simp only [ipc _ (da _ _ _ _)]; simp only [ip, da, TpTp G hα hβ le_rfl (kb0 _ _)]
  --> ⊢ (∑ x ∈ range (nK 4), kc 4 x * if α = β then Jp (5 * g + mo α) a b (q0 (5 * g + mo α) h a) (q1 (5 * g + mo α) h a) 1 0 0 0 (kb 4 x) (zp g d) else 0) = …
  split_ifs with h
  --> h : α = β
  --> ⊢ ∑ x ∈ range (nK 4), kc 4 x * Jp (5 * g + mo α) a b (q0 (5 * g + mo α) h✝ a) (q1 (5 * g + mo α) h✝ a) 1 0 0 0 (kb 4 x) (zp g d) = PV g (mo α) a b h✝ d
  · subst h; /-> h : ℕ;  hβ : α < 9;  hb : b < nA (5 * g + mo α)  ⊢ ∑ x ∈ range (nK 4), kc 4 x * Jp (5 * g + mo α) a b (q0 (5 * g + mo α) h a) (q1 (5 * g + mo α) h a) 1 0 0 0 (kb 4 x) (zp g d) = PV g (mo α) a b h d -/ simp [PV, PFe, ha, hb]
  --> h : ¬α = β  ⊢ ∑ x ∈ range (nK 4), kc 4 x * 0 = 0
  · simp
lemma dbdb (a b c d) : ip (db g α c a) (db g β d b) = if α = β then VF g (mo α) a b c d else 0 := by
  rw [dbe, dbe, ipss _ _ (fun _ => tTp _ _ _ _ _ _ (kb0 ..)) (fun _ => tTp _ _ _ _ _ _ (kb0 ..))]
  --> ⊢ ∑ i ∈ range (nK 4), ∑ j ∈ range (nK 4), kc 4 i * ip (Tp g α a 1 0 (kb 4 i) (zp g c)) (Tp g β b 1 0 (kb 4 j) (zp g d)) * kc 4 j = …
  simp only [ip, TpTp G hα hβ (kb0 _ _) (kb0 _ _)]
  --> ⊢ ∑ x ∈ range (nK 4), ∑ x_1 ∈ range (nK 4), (kc 4 x * if α = β then Jp (5 * g + mo α) a b 1 0 1 0 (kb 4 x) (zp g c) (kb 4 x_1) (zp g d) else 0) * kc 4 x_1 = …
  split_ifs with h
  --> h : α = β  ⊢ ∑ x ∈ range (nK 4), ∑ x_1 ∈ range (nK 4), kc 4 x * … * kc 4 x_1 = VF g (mo α) a b c d
  · unfold VF; extract_lets s p t u f fw
    --> s : ℕ;  p t u : ℝ;  f fw : ℕ → ℕ → ℝ
    --> ⊢ … = ypi (mo α) * if c = d then ∑ k ∈ range (nK 4), (f k k + 2 * ∑ l ∈ range k, f k l) else ∑ k ∈ range (nK 4), (f k k + ∑ l ∈ range k, fw k l)
    rw [tri2 _ f fw fun i j => by
      --> i j : ℕ  ⊢ fw i j = f i j + f j i
      have a : vq g c j d i 0 = vq g c i d j 0 := by simp [vq, mul_comm]
      have b : vq g c j d i 1 = vq g c i d j 1 := by simp [vq, add_comm]
      simp only [fw, f, J0, a, b, one_mul, sqrt_inv, inv_pow, div_eq_mul_inv]; ring]
    --> ⊢ … = ypi (mo α) * if c = d then … else ∑ k ∈ range (nK 4), ∑ l ∈ range (nK 4), f k l
    rw [ite_eq_right_iff.2 fun e => tri _ f fun i j => by simp [f, vq, e]; /-> e : c = d;  i j : ℕ  ⊢ kc 4 i * kc 4 j * J0 (mo α) (p + (kb 4 i + kb 4 j)) (t + (kb 4 i * zp g d + kb 4 j * zp g d)) (u + (kb 4 i * zp g d ^ 2 + kb 4 j * zp g d ^ 2)) = kc 4 j * kc 4 i * J0 (mo α) (p + (kb 4 j + kb 4 i)) (t + (kb 4 j * zp g d + kb 4 i * zp g d)) (u + (kb 4 j * zp g d ^ 2 + kb 4 i * zp g d ^ 2)) -/ ac_rfl]
    --> ⊢ … = ypi (mo α) * …
    simp only [mul_sum]; refine sum_congr rfl fun _ _ => sum_congr rfl fun _ _ => ?_
    --> x✝² : x✝³ ∈ range (nK 4);  x✝ : x✝¹ ∈ range (nK 4)
    --> ⊢ kc 4 x✝³ * Jp (5 * g + mo α) a b 1 0 1 0 (kb 4 x✝³) (zp g c) (kb 4 x✝¹) (zp g d) * kc 4 x✝¹ = ypi (mo α) * f x✝³ x✝¹
    simp only [Jp, mom5 hα]; simp [JJ, f, vq, p, t, u, s, add_assoc]; ring
  --> h : ¬α = β  ⊢ ∑ x ∈ range (nK 4), ∑ x_1 ∈ range (nK 4), kc 4 x * 0 * kc 4 x_1 = 0
  · simp
lemma dcdc {a b} (ha : a < nA (5*g+mo α)) (hb : b < nA (5*g+mo β)) (c d) : ip (dc g α c a) (dc g β d b) = if α = β then Gr g (mo α) d b c a else 0 := by
  have A : ip (da g α (c/3) a) (da g β (d/3) b) = _ := TpTp G hα hβ le_rfl le_rfl ..
  --> A : ip (da g α (c / 3) a) (da g β (d / 3) b) = if α = β then Jp (5 * g + mo α) a b (q0 (5 * g + mo α) (c / 3) a) (q1 (5 * g + mo α) (c / 3) a) (q0 (5 * g + mo β) (d / 3) b) (q1 (5 * g + mo β) (d / 3) b) 0 0 0 0 else 0
  have B := dadb G hα hβ ha hb (c/3) d
  --> B : ip (da g α (c / 3) a) (db g β d b) = if α = β then PV g (mo α) a b (c / 3) d else 0
  have C := dadb G hβ hα hb ha (d/3) c; rw [ipc] at C
  --> C : ip (db g α c a) (da g β (d / 3) b) = if β = α then PV g (mo β) b a (d / 3) c else 0
  have D : ip (db g α c a) (db g β d b) = if α = β then VV g (mo α) (max a b) (min a b) (max c d) (min c d) else 0 := by
    by_cases h : α = β
    --> h : α = β
    · subst h
      --> hβ : α < 9;  hb : b < nA (5 * g + mo α)
      --> A : ip (da g α (c / 3) a) (da g α (d / 3) b) = if α = α then Jp (5 * g + mo α) a b (q0 (5 * g + mo α) (c / 3) a) (q1 (5 * g + mo α) (c / 3) a) (q0 (5 * g + mo α) (d / 3) b) (q1 (5 * g + mo α) (d / 3) b) 0 0 0 0 else 0
      --> B : ip (da g α (c / 3) a) (db g α d b) = if α = α then PV g (mo α) a b (c / 3) d else 0
      --> C : ip (db g α c a) (da g α (d / 3) b) = if α = α then PV g (mo α) b a (d / 3) c else 0
      --> ⊢ ip (db g α c a) (db g α d b) = if α = α then VV g (mo α) (max a b) (min a b) (max c d) (min c d) else 0
      rw [VV, if_pos (⟨max_lt ha hb, min_le_max, min_le_max⟩ : _ ∧ _ ∧ _), ← dbdb G hα hα]
      --> ⊢ ip (db g α c a) (db g α d b) = ip (db g α (max c d) (max a b)) (db g α (min c d) (min a b))
      unfold ip db; congr 1; ext x
      --> x : Space
      --> ⊢ kv 4 (zp g c) x * bp g α a x * (kv 4 (zp g d) x * bp g α b x) = kv 4 (zp g (max c d)) x * bp g α (max a b) x * (kv 4 (zp g (min c d)) x * bp g α (min a b) x)
      rcases le_total a b with h | h <;> rcases le_total c d with k | k <;> simp only [max_eq_left, max_eq_right, min_eq_left, min_eq_right, h, k] <;> ring
    --> h : ¬α = β
    · simp [dbdb G hα hβ, h]
  have R {f} (hf : Trial f) : ip f (fun x => da g β (d/3) b x+db g β d b x) = ip f (da g β (d/3) b)+ip f (db g β d b) := by
    simp only [ipc f]; /-> ⊢ ip (fun x => da g β (d / 3) b x + db g β d b x) f = ip (da g β (d / 3) b) f + ip (db g β d b) f -/ exact ipa (tda ..) (tdb ..) hf
  by_cases hc : c < 3 <;> by_cases hd : d < 3 <;>
    simp (disch := fun_prop) only [dc, hc, hd, if_true, if_false, ipa, R, A, B, C, D, Gr] <;>
    (by_cases h : α = β; (subst h; simp [ha, hb] <;> ring); simp [h, Ne.symm h])
end
def En (g t α j : ℕ) (x : Space) := ∑ i ∈ range 4 ×ˢ range (nA (5*g+mo α)), XC (5*g+mo α) t j i.1 i.2*dc g α i.1 i.2 x
@[fun_prop] lemma tEn (g t α j) : Trial (En g t α j) := by unfold En; /-> ⊢ Trial fun x => ∑ i ∈ range 4 ×ˢ range (nA (5 * g + mo α)), XC (5 * g + mo α) t j i.1 i.2 * dc g α i.1 i.2 x -/ fun_prop
lemma EnEn (G : Ga.Facts) {g α β j} (hα : α < 9) (hβ : β < 9) (hj : j < ny (5*g+mo α)) (t u k) :
    ip (En g t α j) (En g u β k) = if α = β then IP g (mo α) t u j k else 0 := by
  unfold En; rw [ipss _ _ (fun _ => tdc ..) (fun _ => tdc ..), sum_comm]
  --> ⊢ ∑ y ∈ range 4 ×ˢ range (nA (5 * g + mo β)), ∑ x ∈ range 4 ×ˢ range (nA (5 * g + mo α)), XC (5 * g + mo α) t j x.1 x.2 * ip (dc g α x.1 x.2) (dc g β y.1 y.2) * XC (5 * g + mo β) u k y.1 y.2 = …
  rw [sum_congr rfl fun b hb => sum_congr rfl fun a ha => by rw [dcdc G hα hβ (mem_range.1 (mem_product.1 ha).2) (mem_range.1 (mem_product.1 hb).2)]]
  --> ⊢ ∑ b ∈ …, ∑ a ∈ …, (XC (5 * g + mo α) t j a.1 a.2 * if α = β then Gr g (mo α) b.1 b.2 a.1 a.2 else 0) * XC (5 * g + mo β) u k b.1 b.2 = …
  split_ifs with h
  --> h : α = β
  --> ⊢ ∑ x ∈ …, ∑ x_1 ∈ …, XC (5 * g + mo α) t j x_1.1 x_1.2 * Gr g (mo α) x.1 x.2 x_1.1 x_1.2 * XC (5 * g + mo β) u k x.1 x.2 = IP g (mo α) t u j k
  · subst h; simp only [sum_product]; refine sum_congr rfl fun _ _ => sum_congr rfl fun b hb => ?_
    --> hβ : α < 9;  x✝ : x✝¹ ∈ range 4;  b : ℕ;  hb : b ∈ range (nA (5 * g + mo α))
    --> ⊢ ∑ x ∈ range 4, ∑ x_1 ∈ range (nA (5 * g + mo α)), XC (5 * g + mo α) t j x x_1 * Gr g (mo α) x✝¹ b x x_1 * XC (5 * g + mo α) u k x✝¹ b = XG g (mo α) t j x✝¹ b * XC (5 * g + mo α) u k x✝¹ b
    simp only [XG, hj, mem_range.1 hb, and_self, if_true, sum_mul]
  --> h : ¬α = β
  --> ⊢ ∑ x ∈ …, ∑ x_1 ∈ …, XC (5 * g + mo α) t j x_1.1 x_1.2 * 0 * XC (5 * g + mo β) u k x.1 x.2 = 0
  · simp
lemma dc3 (g α a) : dc g α 3 a = bp g α a := by simp [dc, da, q0, q1, bpT]
lemma ipEn (g t α j) {f} (hf : Trial f) : ip (En g t α j) f = ∑ c ∈ range 4, ∑ a ∈ range (nA (5*g+mo α)), XC (5*g+mo α) t j c a*ip (dc g α c a) f := by
  unfold En; /-> ⊢ ip (fun x => ∑ i ∈ range 4 ×ˢ range (nA (5 * g + mo α)), XC (5 * g + mo α) t j i.1 i.2 * dc g α i.1 i.2 x) f = … -/ rw [ips _ _ (fun _ => tdc ..) hf, sum_product]
lemma fEn {α c t} (hα : α < 9) (hc : c < 3) (ht : t < 2) (g j) {f} (hf : Trial f) : form₁ (kv 4 (zp g c)) (En g t α j) f = ∑ a ∈ range (nA (5*g+mo α)), XC (5*g+mo α) t j 3 a*ip (dc g α c a) f := by
  unfold En; rw [form₁_sum (by fun_prop) _ _ (fun _ _ => tdc ..) hf, sum_product, sum_eq_single_of_mem 3 (by simp)]
  --> ⊢ ∑ y ∈ range (nA (5 * g + mo α)), XC (5 * g + mo α) t j (3, y).1 (3, y).2 * form₁ (kv 4 (zp g c)) (dc g α (3, y).1 (3, y).2) f = …
  · simp only [dc3, greenb hα _ _ (tkv _ _) hf]; /-> ⊢ ∑ x ∈ range (nA (5 * g + mo α)), XC (5 * g + mo α) t j 3 x * ∫ (x_1 : Space), (Tp g α x (k0 (5 * g + mo α) x) (k1 (5 * g + mo α) x) 0 0 x_1 + kv 4 (zp g c) x_1 * bp g α x x_1) * f x_1 = … -/ simp [ip, dc, hc, Nat.div_eq_of_lt hc, da, db, q0, q1]
  --> ⊢ ∀ b ∈ range 4, b ≠ 3 → ∑ y ∈ range (nA (5 * g + mo α)), XC (5 * g + mo α) t j (b, y).1 (b, y).2 * form₁ (kv 4 (zp g c)) (dc g α (b, y).1 (b, y).2) f = 0
  · intro b _ h; /-> b : ℕ;  a✝ : b ∈ range 4;  h : b ≠ 3 -/ interval_cases t <;> simp [XC, h]
def VT (g : ℕ) (x : Space) := ∑ c ∈ range 3, th c*kv 4 (zp g c) x
@[fun_prop] lemma tVT (g) : Tempered (VT g) := by unfold VT; /-> ⊢ Tempered fun x => ∑ c ∈ range 3, th c * kv 4 (zp g c) x -/ fun_prop
lemma fVT (g) {f h} (hf : Trial f) (hh : Trial h) : form₁ (VT g) f h = ∑ c ∈ range 3, th c*form₁ (kv 4 (zp g c)) f h := by
  simp only [form₁, ← integral_const_mul]; rw [← integral_finsetSum _ (by intros; /-> a✝ : i✝ ∈ range 3  ⊢ Integrable (fun a => th i✝ * (∑ k, pd (unit k) f a * pd (unit k) h a / 2 + kv 4 (zp g i✝) a * (f a * h a))) volume -/ fun_prop)]
  --> ⊢ ∫ (x : Space), ∑ k, pd (unit k) f x * pd (unit k) h x / 2 + VT g x * (f x * h x) = ∫ (a : Space), ∑ i ∈ range 3, th i * (∑ k, pd (unit k) f a * pd (unit k) h a / 2 + kv 4 (zp g i) a * (f a * h a))
  congr 1; ext x; simp [VT, sum_range_succ, th, zc]; /-> x : Space  ⊢ … + (7 / 14 * kv 4 (zp g 0) x + 6 / 14 * kv 4 (zp g 1) x + 14⁻¹ * kv 4 (zp g 2) x) * (f x * h x) = 7 / 14 * (∑ k, pd (unit k) f x * pd (unit k) h x / 2 + kv 4 (zp g 0) x * (f x * h x)) + 6 / 14 * (∑ k, pd (unit k) f x * pd (unit k) h x / 2 + kv 4 (zp g 1) x * (f x * h x)) + 14⁻¹ * (∑ k, pd (unit k) f x * pd (unit k) h x / 2 + kv 4 (zp g 2) x * (f x * h x)) -/ ring
def SS (g : ℕ) := (range 9).sigma fun α => range (ny (5*g+mo α))
lemma mSS {g i} : i ∈ SS g ↔ i.1 < 9 ∧ i.2 < ny (5*g+mo i.1) := by simp [SS]
lemma rowS (G : Ga.Facts) {g β} (hβ : β < 9) (y : (_ : ℕ) × ℕ → ℝ) (t u k) :
    ∑ i ∈ SS g, y i*ip (En g t i.1 i.2) (En g u β k) = ∑ j ∈ range (ny (5*g+mo β)), y ⟨β,j⟩*IP g (mo β) t u j k := by
  rw [sum_congr rfl fun i hi => by rw [EnEn G (mSS.1 hi).1 hβ (mSS.1 hi).2]]
  --> ⊢ (∑ i ∈ SS g, y i * if i.fst = β then IP g (mo i.fst) t u i.snd k else 0) = …
  simp [SS, sum_sigma, hβ]
lemma quadS (G : Ga.Facts) (g) (y : (_ : ℕ) × ℕ → ℝ) (t u) :
    ∑ i ∈ SS g, ∑ j ∈ SS g, y i*ip (En g t i.1 i.2) (En g u j.1 j.2)*y j = ∑ α ∈ range 9, quad (ny (5*g+mo α)) (fun i j => IP g (mo α) t u i j) fun j => y ⟨α,j⟩ := by
  rw [sum_comm, sum_congr rfl fun j hj => by rw [← sum_mul, rowS G (mSS.1 hj).1], SS, sum_sigma]
  --> ⊢ ∑ a ∈ range 9, ∑ s ∈ range (ny (5 * g + mo a)), (∑ j ∈ range (ny (5 * g + mo ⟨a, s⟩.fst)), y ⟨⟨a, s⟩.fst, j⟩ * IP g (mo ⟨a, s⟩.fst) t u j ⟨a, s⟩.snd) * y ⟨a, s⟩ = …
  refine sum_congr rfl fun _ _ => ?_
  --> x✝ : x✝¹ ∈ range 9
  --> ⊢ ∑ s ∈ range (ny (5 * g + mo x✝¹)), (∑ j ∈ range (ny (5 * g + mo ⟨x✝¹, s⟩.fst)), y ⟨⟨x✝¹, s⟩.fst, j⟩ * IP g (mo ⟨x✝¹, s⟩.fst) t u j ⟨x✝¹, s⟩.snd) * y ⟨x✝¹, s⟩ = quad (ny (5 * g + mo x✝¹)) (fun i j => IP g (mo x✝¹) t u i j) fun j => y ⟨x✝¹, j⟩
  rw [quad, sum_comm]; /-> ⊢ … = ∑ y_1 ∈ range (ny (5 * g + mo x✝¹)), ∑ x ∈ range (ny (5 * g + mo x✝¹)), y ⟨x✝¹, x⟩ * IP g (mo x✝¹) t u x y_1 * y ⟨x✝¹, y_1⟩ -/ simp only [sum_mul]
lemma crudeT (G : Ga.Facts) (R : Ra.Facts) (F : On.Facts) {g} (hg : g < 2) {f} (hf : Trial f) :
    0 ≤ form₁ (VT g) f f+∑ i ∈ SS g, th (cen (5*g+mo i.1) i.2)*ip (En g 3 i.1 i.2) f^2 := by
  have C (c) (hc : c < 3) : 0 ≤ form₁ (kv 4 (zp g c)) f f+∑ i ∈ SS g with cen (5*g+mo i.1) i.2 = c, ip (En g 3 i.1 i.2) f^2 := by
    have E (i) (hi : i ∈ {i ∈ SS g | cen (5*g+mo i.1) i.2 = c}) {f} (hf : Trial f) : form₁ (kv 4 (zp g c)) (En g 1 i.1 i.2) f = ip (En g 3 i.1 i.2) f := by
      rw [mem_filter, mSS] at hi
      --> hi : (i.fst < 9 ∧ i.snd < ny (5 * g + mo i.fst)) ∧ cen (5 * g + mo i.fst) i.snd = c
      rw [fEn hi.1.1 hc (by simp) _ _ hf, ipEn _ _ _ _ hf]; /-> ⊢ ∑ a ∈ range (nA (5 * g + mo i.fst)), XC (5 * g + mo i.fst) 1 i.snd 3 a * ip (dc g i.fst c a) f = ∑ c ∈ range 4, ∑ a ∈ range (nA (5 * g + mo i.fst)), XC (5 * g + mo i.fst) 3 i.snd c a * ip (dc g i.fst c a) f -/ simp [XC, xb, hi.2, show c < 4 by omega]
    refine (crude R (zp g c) {i ∈ SS g | cen (5*g+mo i.1) i.2 = c} (fun i => En g 1 i.1 i.2) (fun _ => tEn ..) ?_ (fun x => ?_) hf).trans_eq (by rw [sum_congr rfl fun i hi => by rw [E i hi hf]])
    --> ⊢ rT ≤ #({i ∈ SS g | cen (5 * g + mo i.fst) i.snd = c})
    · rw [card_filter, SS, sum_sigma]; /-> ⊢ rT ≤ ∑ a ∈ range 9, ∑ s ∈ range (ny (5 * g + mo a)), if cen (5 * g + mo ⟨a, s⟩.fst) ⟨a, s⟩.snd = c then 1 else 0 -/ exact (F.2.1 g hg).2 c hc
    --> x : (_ : ℕ) × ℕ → ℝ
    --> ⊢ ∑ i ∈ SS g with cen (5 * g + mo i.fst) i.snd = c, x i ^ 2 ≤ -∑ i ∈ SS g with cen (5 * g + mo i.fst) i.snd = c, ∑ j ∈ SS g with cen (5 * g + mo j.fst) j.snd = c, x i * form₁ (kv 4 (zp g c)) (En g 1 i.fst i.snd) (En g 1 j.fst j.snd) * x j
    let y (i : (_ : ℕ) × ℕ) := if cen (5*g+mo i.1) i.2 = c then x i else 0
    have P : ∑ i ∈ SS g, y i^2 ≤ -∑ i ∈ SS g, ∑ j ∈ SS g, y i*ip (En g 1 i.1 i.2) (En g 3 j.1 j.2)*y j := by
      rw [quadS G, SS, sum_sigma, ← sum_neg_distrib]; refine sum_le_sum fun α hα => ?_
      --> α : ℕ;  hα : α ∈ range 9
      --> ⊢ ∑ s ∈ range (ny (5 * g + mo α)), y ⟨α, s⟩ ^ 2 ≤ -quad (ny (5 * g + mo α)) (fun i j => IP g (mo α) 1 3 i j) fun j => y ⟨α, j⟩
      have : 0 ≤ quad (ny (5*g+mo α)) (fun i j => -IP g (mo α) 1 3 i j-if i = j then 1 else 0) fun j => y ⟨α,j⟩ :=
        (F.2.2.1 g hg _ (mo5 (mem_range.1 hα)) c hc fun j => y ⟨α,j⟩).trans_eq (sum_congr rfl fun i _ => sum_congr rfl fun j _ => by
          --> i : ℕ;  x✝¹ : i ∈ range (ny (5 * g + mo α));  j : ℕ;  x✝ : j ∈ range (ny (5 * g + mo α))
          --> ⊢ y ⟨α, i⟩ * (fun i j => if cen (5 * g + mo α) i = c ∧ cen (5 * g + mo α) j = c then -IP g (mo α) 1 3 i j - if i = j then 1 else 0 else if i = j then 1 else 0) i j * y ⟨α, j⟩ = (fun j => y ⟨α, j⟩) i * (fun i j => -IP g (mo α) 1 3 i j - if i = j then 1 else 0) i j * (fun j => y ⟨α, j⟩) j
          by_cases a : cen (5*g+mo α) i = c <;> by_cases b : cen (5*g+mo α) j = c <;> simp [y, a, b])
      rw [quad_sub, quad_neg, quad_diagonal] at this; simp only [one_mul] at this; /-> this : 0 ≤ (-quad (ny (5 * g + mo α)) (IP g (mo α) 1 3) fun j => y ⟨α, j⟩) - ∑ x ∈ range (ny (5 * g + mo α)), y ⟨α, x⟩ ^ 2 -/ linarith
    simp only [y, mul_ite, ite_mul, mul_zero, zero_mul, ite_pow, zero_pow two_ne_zero] at P
    --> P : (∑ x_1 ∈ SS g, if cen (5 * g + mo x_1.fst) x_1.snd = c then x x_1 ^ 2 else 0) ≤ -∑ x_1 ∈ SS g, ∑ x_2 ∈ SS g, if cen (5 * g + mo x_2.fst) x_2.snd = c then if cen (5 * g + mo x_1.fst) x_1.snd = c then x x_1 * ip (En g 1 x_1.fst x_1.snd) (En g 3 x_2.fst x_2.snd) * x x_2 else 0 else 0
    simp only [← sum_filter (s := SS g)] at P
    --> P : ∑ a ∈ SS g with cen (5 * g + mo a.fst) a.snd = c, x a ^ 2 ≤ -∑ x_1 ∈ SS g, ∑ a ∈ SS g with cen (5 * g + mo a.fst) a.snd = c, if … then x x_1 * ip (En g 1 x_1.fst x_1.snd) (En g 3 a.fst a.snd) * x a else 0
    simp only [sum_ite_irrel, sum_const_zero] at P
    --> P : … ≤ -∑ x_1 ∈ SS g, if … then ∑ x_2 ∈ SS g with cen (5 * g + mo x_2.fst) x_2.snd = c, x x_1 * ip (En g 1 x_1.fst x_1.snd) (En g 3 x_2.fst x_2.snd) * x x_2 else 0
    rw [← sum_filter] at P
    --> P : … ≤ -∑ a ∈ SS g with cen (5 * g + mo a.fst) a.snd = c, ∑ x_1 ∈ SS g with …, x a * ip (En g 1 a.fst a.snd) (En g 3 x_1.fst x_1.snd) * x x_1
    exact P.trans_eq (congrArg _ (sum_congr rfl fun i _ => sum_congr rfl fun j hj => by rw [form₁_comm, E j hj (tEn ..), ipc]))
  have := sum_nonneg (s := range 3) fun c hc => mul_nonneg (show 0 ≤ th c by unfold th zc; positivity) (C c (mem_range.1 hc))
  --> this : 0 ≤ ∑ i ∈ range 3, th i * (form₁ (kv 4 (zp g i)) f f + ∑ i ∈ SS g with cen (5 * g + mo i.fst) i.snd = i, ip (En g 3 i.fst i.snd) f ^ 2)
  simp only [mul_add, sum_add_distrib, ← fVT g hf hf, sum_filter, mul_sum] at this
  --> this : 0 ≤ form₁ (VT g) f f + ∑ x ∈ range 3, ∑ i ∈ SS g, th x * if cen (5 * g + mo i.fst) i.snd = x then ip (En g 3 i.fst i.snd) f ^ 2 else 0
  rw [sum_comm] at this
  --> this : 0 ≤ form₁ (VT g) f f + ∑ y ∈ SS g, ∑ x ∈ range 3, th x * if cen (5 * g + mo y.fst) y.snd = x then ip (En g 3 y.fst y.snd) f ^ 2 else 0
  refine this.trans_eq (congrArg _ (sum_congr rfl fun i _ => ?_))
  --> i : (_ : ℕ) × ℕ;  x✝ : i ∈ SS g
  --> ⊢ (∑ x ∈ range 3, th x * if cen (5 * g + mo i.fst) i.snd = x then ip (En g 3 i.fst i.snd) f ^ 2 else 0) = …
  simp only [mul_ite, mul_zero, sum_ite_eq, mem_range, th]; /-> ⊢ (if cen (5 * g + mo i.fst) i.snd < 3 then (if cen (5 * g + mo i.fst) i.snd < 3 then zc (cen (5 * g + mo i.fst) i.snd) / 14 else 0) * ip (En g 3 i.fst i.snd) f ^ 2 else 0) = (if cen (5 * g + mo i.fst) i.snd < 3 then zc (cen (5 * g + mo i.fst) i.snd) / 14 else 0) * ip (En g 3 i.fst i.snd) f ^ 2 -/ split_ifs <;> simp
lemma cut {n m} (h : n ≤ m) (f : ℕ → ℝ) : ∑ i ∈ range m, (if i < n then f i else 0) = ∑ i ∈ range n, f i := by
  rw [← sum_filter]; congr 1; ext; simp; omega
lemma onebody (G : Ga.Facts) (E : Er.Facts) (R : Ra.Facts) (F : On.Facts) {g} (hg : g < 2) {f} (hf : Trial f) :
    quad (nM g) (hh g) (fun p => ip (orb g p) f) ≤ form₁ (VT g) f f+dlt*ip f f := by
  obtain ⟨y, hy⟩ : ∃ y : (_ : ℕ) × ℕ → ℝ, ∀ α j, ip (En g 3 α j) f = y ⟨α,j⟩ := ⟨fun i => ip (En g 3 i.1 i.2) f, fun _ _ => rfl⟩
  --> y : (_ : ℕ) × ℕ → ℝ;  hy : ∀ (α j : ℕ), ip (En g 3 α j) f = y ⟨α, j⟩
  let v (t) (x : Space) := ∑ i ∈ SS g, y i*En g t i.1 i.2 x
  have tv (t) : Trial (v t) := by simp only [v]; /-> ⊢ Trial fun x => ∑ i ∈ SS g, y i * En g t i.fst i.snd x -/ fun_prop
  have w : Weight (VT g) := by fun_prop
  have iv (t) {h} (hh : Trial h) : ip (v t) h = ∑ i ∈ SS g, y i*ip (En g t i.1 i.2) h := ips _ _ (fun _ => tEn ..) hh
  have vv (t u) : ip (v t) (v u) = _ := (ipss _ _ (fun _ => tEn ..) (fun _ => tEn ..) _ _).trans (quadS G g y t u)
  --> vv : ∀ (t u : ℕ), ip (v t) (v u) = ∑ α ∈ range 9, quad (ny (5 * g + mo α)) (fun i j => IP g (mo α) t u i j) fun j => y ⟨α, j⟩
  have Hv {h} (hh : Trial h) : form₁ (VT g) (v 0) h = ip (v 4) h := by
    rw [iv _ hh, form₁_sum w _ _ (fun _ _ => tEn ..) hh]; refine sum_congr rfl fun i hi => congrArg _ ?_
    --> i : (_ : ℕ) × ℕ;  hi : i ∈ SS g  ⊢ form₁ (VT g) (En g 0 i.fst i.snd) h = ip (En g 4 i.fst i.snd) h
    rw [fVT g (tEn ..) hh, ipEn _ _ _ _ hh, sum_range_succ _ 3, sum_congr rfl fun c hc => by rw [fEn (mSS.1 hi).1 (mem_range.1 hc) (by simp) _ _ hh]]
    --> ⊢ ∑ c ∈ range 3, th c * ∑ a ∈ range (nA (5 * g + mo i.fst)), XC (5 * g + mo i.fst) 0 i.snd 3 a * ip (dc g i.fst c a) h = ∑ x ∈ range 3, ∑ a ∈ range (nA (5 * g + mo i.fst)), XC (5 * g + mo i.fst) 4 i.snd x a * ip (dc g i.fst x a) h + ∑ a ∈ range (nA (5 * g + mo i.fst)), XC (5 * g + mo i.fst) 4 i.snd 3 a * ip (dc g i.fst 3 a) h
    simp [XC, show th 3 = 0 from rfl, mul_sum, mul_assoc]
  have t0 : Trial fun x => -1*v 0 x := by fun_prop
  have t1 : Trial fun x => f x+ -1*v 0 x := by fun_prop
  have A := crudeT G R F hg t1
  --> A : 0 ≤ (form₁ (VT g) (fun x => f x + -1 * v 0 x) fun x => f x + -1 * v 0 x) + ∑ i ∈ SS g, th (cen (5 * g + mo i.fst) i.snd) * (ip (En g 3 i.fst i.snd) fun x => f x + -1 * v 0 x) ^ 2
  rw [form₁_add w hf t0 t1, form₁_comm (φ := f), form₁_const_mul, form₁_comm (φ := v 0), form₁_add w hf t0 hf, form₁_add w hf t0 (tv 0), form₁_const_mul, form₁_const_mul, form₁_comm (φ := f) (ψ := v 0), Hv hf, Hv (tv 0), ipc (v 4) (v 0)] at A
  --> A : 0 ≤ form₁ (VT g) f f + -1 * ip (v 4) f + -1 * (ip (v 4) f + -1 * ip (v 0) (v 4)) + …
  have A2 : ∑ i ∈ SS g, th (cen (5*g+mo i.1) i.2)*ip (En g 3 i.1 i.2) (fun x => f x+ -1*v 0 x)^2 =
      ∑ α ∈ range 9, quad (ny (5*g+mo α)) (fun i j => ∑ k ∈ range (ny (5*g+mo α)), th (cen (5*g+mo α) k)*(IB g (mo α) i k*IB g (mo α) j k)) fun j => y ⟨α,j⟩ := by
    rw [SS, sum_sigma]; refine sum_congr rfl fun α hα => ?_
    --> α : ℕ;  hα : α ∈ range 9
    --> ⊢ ∑ s ∈ range (ny (5 * g + mo α)), th (cen (5 * g + mo ⟨α, s⟩.fst) ⟨α, s⟩.snd) * (ip (En g 3 ⟨α, s⟩.fst ⟨α, s⟩.snd) fun x => f x + -1 * v 0 x) ^ 2 = …
    rw [quad_sum]; refine sum_congr rfl fun k hk => ?_
    --> k : ℕ;  hk : k ∈ range (ny (5 * g + mo α))
    --> ⊢ th (cen (5 * g + mo ⟨α, k⟩.fst) ⟨α, k⟩.snd) * (ip (En g 3 ⟨α, k⟩.fst ⟨α, k⟩.snd) fun x => f x + -1 * v 0 x) ^ 2 = quad (ny (5 * g + mo α)) (fun i j => …) fun j => y ⟨α, j⟩
    have : ip (fun x => -1*v 0 x) (En g 3 α k) = -ip (v 0) (En g 3 α k) := by simp [ip, integral_neg]
    rw [quad_mul, quad_outer, ipc, ipa hf t0 (tEn ..), this, iv _ (tEn ..), rowS G (mem_range.1 hα), ipc, hy]
    --> ⊢ … * (y ⟨⟨α, k⟩.fst, ⟨α, k⟩.snd⟩ + -∑ j ∈ range (ny (5 * g + mo α)), y ⟨α, j⟩ * IP g (mo α) 0 3 j k) ^ 2 = th (cen (5 * g + mo α) k) * ((∑ i ∈ range (ny (5 * g + mo α)), IB g (mo α) i k * y ⟨α, i⟩) * ∑ i ∈ range (ny (5 * g + mo α)), IB g (mo α) i k * y ⟨α, i⟩)
    simp [IB, mul_sub, sub_mul, mem_range.1 hk, ← sub_eq_add_neg, sq, mul_comm (IP _ _ _ _ _ _)]
  have B : 2*ip (v 2) f ≤ dlt*ip f f+1/dlt*ip (v 2) (v 2) := by
    have := F.1.1
    --> this : 0 < dlt
    simp only [ip, ← integral_const_mul]; rw [← integral_add (by fun_prop) (by fun_prop)]
    --> ⊢ ∫ (a : Space), 2 * (v 2 a * f a) ≤ ∫ (a : Space), dlt * (f a * f a) + 1 / dlt * (v 2 a * v 2 a)
    refine integral_mono (by fun_prop) (by fun_prop) fun x => ?_
    --> x : Space  ⊢ 2 * (v 2 x * f x) ≤ dlt * (f x * f x) + 1 / dlt * (v 2 x * v 2 x)
    dsimp only; field_simp; /-> ⊢ 2 * v 2 x * f x * dlt ≤ f x ^ 2 * dlt ^ 2 + v 2 x ^ 2 -/ nlinarith [sq_nonneg (dlt*f x-v 2 x)]
  have C : ip (v 2) f+ip (v 4) f = ∑ α ∈ range 9, quad (ny (5*g+mo α)) (fun i j => zd (5*g+mo α) i j) fun j => y ⟨α,j⟩ := by
    rw [iv _ hf, iv _ hf, ← sum_add_distrib, SS, sum_sigma]; refine sum_congr rfl fun α _ => sum_congr rfl fun j _ => ?_
    --> α : ℕ;  x✝¹ : α ∈ range 9;  j : ℕ;  x✝ : j ∈ range (ny (5 * g + mo α))
    --> ⊢ y ⟨α, j⟩ * ip (En g 2 ⟨α, j⟩.fst ⟨α, j⟩.snd) f + y ⟨α, j⟩ * ip (En g 4 ⟨α, j⟩.fst ⟨α, j⟩.snd) f = ∑ j_1 ∈ range (ny (5 * g + mo α)), (fun j => y ⟨α, j⟩) j * (fun i j => zd (5 * g + mo α) i j) j j_1 * (fun j => y ⟨α, j⟩) j_1
    simp only [mul_assoc]; rw [← mul_sum, ← mul_add]; congr 1
    --> ⊢ ip (En g 2 α j) f + ip (En g 4 α j) f = ∑ i ∈ range (ny (5 * g + mo α)), zd (5 * g + mo α) j i * y ⟨α, i⟩
    simp only [← hy, ipEn _ _ _ _ hf]; simp only [← sum_add_distrib, mul_sum]
    --> ⊢ ∑ x ∈ range 4, ∑ x_1 ∈ range (nA (5 * g + mo α)), (XC (5 * g + mo α) 2 j x x_1 * ip (dc g α x x_1) f + XC (5 * g + mo α) 4 j x x_1 * ip (dc g α x x_1) f) = ∑ x ∈ range (ny (5 * g + mo α)), ∑ x_1 ∈ range 4, ∑ i ∈ range (nA (5 * g + mo α)), zd (5 * g + mo α) j x * (XC (5 * g + mo α) 3 x x_1 i * ip (dc g α x_1 i) f)
    rw [sum_comm (s := range (ny _))]; refine sum_congr rfl fun _ _ => ?_
    --> x✝ : x✝¹ ∈ range 4
    --> ⊢ ∑ x ∈ range (nA (5 * g + mo α)), (XC (5 * g + mo α) 2 j x✝¹ x * ip (dc g α x✝¹ x) f + XC (5 * g + mo α) 4 j x✝¹ x * ip (dc g α x✝¹ x) f) = ∑ x ∈ range (ny (5 * g + mo α)), ∑ i ∈ range (nA (5 * g + mo α)), zd (5 * g + mo α) j x * (XC (5 * g + mo α) 3 x x✝¹ i * ip (dc g α x✝¹ i) f)
    rw [sum_comm]; refine sum_congr rfl fun _ _ => ?_
    --> x✝² : x✝³ ∈ range 4;  x✝ : x✝¹ ∈ range (nA (5 * g + mo α))
    --> ⊢ XC (5 * g + mo α) 2 j x✝³ x✝¹ * ip (dc g α x✝³ x✝¹) f + XC (5 * g + mo α) 4 j x✝³ x✝¹ * ip (dc g α x✝³ x✝¹) f = ∑ x ∈ range (ny (5 * g + mo α)), zd (5 * g + mo α) j x * (XC (5 * g + mo α) 3 x x✝³ x✝¹ * ip (dc g α x✝³ x✝¹) f)
    simp [XC, sub_mul, sum_mul, mul_assoc]
  have P := sum_le_sum (s := range 9) fun α hα => quad_le (F.2.2.2.1 g hg _ (mo5 (mem_range.1 hα))) fun j => y ⟨α,j⟩
  --> P : (∑ i ∈ range 9, quad (ny (5 * g + mo i)) (fun i_1 j => if i_1 < nC (5 * g + mo i) ∧ j < nC (5 * g + mo i) then hd (5 * g + mo i) i_1 j else 0) fun j => y ⟨i, j⟩) ≤ ∑ i ∈ range 9, quad (ny (5 * g + mo i)) (OM g (mo i)) fun j => y ⟨i, j⟩
  unfold OM at P
  --> P : … ≤ ∑ i ∈ range 9, quad (ny (5 * g + mo i)) (fun i_1 j => 2 * zd (5 * g + mo i) i_1 j - IP g (mo i) 0 4 i_1 j - ∑ k ∈ range (ny (5 * g + mo i)), th (cen (5 * g + mo i) k) * (IB g (mo i) i_1 k * IB g (mo i) j k) - 1 / dlt * IP g (mo i) 2 2 i_1 j) fun j => y ⟨i, j⟩
  simp only [quad_sub, quad_mul, sum_sub_distrib, ← mul_sum] at P
  rw [← A2, ← C, ← vv, ← vv] at P
  --> P : … ≤ 2 * (ip (v 2) f + ip (v 4) f) - ip (v 0) (v 4) - ∑ i ∈ SS g, th (cen (5 * g + mo i.fst) i.snd) * (ip (En g 3 i.fst i.snd) fun x => f x + -1 * v 0 x) ^ 2 - 1 / dlt * ip (v 2) (v 2)
  refine le_trans (le_of_eq ?_) (P.trans (by linarith))
  --> ⊢ … = ∑ i ∈ range 9, quad (ny (5 * g + mo i)) (fun i_1 j => if i_1 < nC (5 * g + mo i) ∧ j < nC (5 * g + mo i) then hd (5 * g + mo i) i_1 j else 0) fun j => y ⟨i, j⟩
  have S (H : ℕ → ℕ → ℝ) : ∑ p ∈ range (nM g), H (ang g p) (rad g p) = ∑ α ∈ range 9, ∑ j ∈ range (nC (5*g+mo α)), H α j := by
    have K := E.2.1 g (by omega)
    --> K : ∀ p < nM g, ang g p < 9 ∧ rad g p < nC (5 * g + mo (ang g p)) ∧ ∀ q < nM g, p = q ∨ ang g p ≠ ang g q ∨ rad g p ≠ rad g q
    have I : Set.InjOn (fun p => (⟨ang g p, rad g p⟩ : (_ : ℕ) × ℕ)) (range (nM g)) := fun p hp q hq h => by
      --> p : ℕ;  hp : p ∈ ↑(range (nM g));  q : ℕ;  hq : q ∈ ↑(range (nM g))
      --> h : (fun p => ⟨ang g p, rad g p⟩) p = (fun p => ⟨ang g p, rad g p⟩) q  ⊢ p = q
      have := (K p (by simpa using hp)).2.2 q (by simpa using hq); simp at h; /-> this : p = q ∨ ang g p ≠ ang g q ∨ rad g p ≠ rad g q;  h : ang g p = ang g q ∧ rad g p = rad g q -/ tauto
    --> I : Set.InjOn (fun p => ⟨ang g p, rad g p⟩) ↑(range (nM g))
    have M : Set.MapsTo (fun p => (⟨ang g p, rad g p⟩ : (_ : ℕ) × ℕ)) (range (nM g)) ((range 9).sigma fun α => range (nC (5*g+mo α))) := fun p hp => by
      --> p : ℕ;  hp : p ∈ ↑(range (nM g))
      --> ⊢ (fun p => ⟨ang g p, rad g p⟩) p ∈ ↑((range 9).sigma fun α => range (nC (5 * g + mo α)))
      have := K p (by simpa using hp); /-> this : ang g p < 9 ∧ rad g p < nC (5 * g + mo (ang g p)) ∧ ∀ q < nM g, p = q ∨ ang g p ≠ ang g q ∨ rad g p ≠ rad g q -/ simp [this.1, this.2.1]
    --> M : Set.MapsTo (fun p => ⟨ang g p, rad g p⟩) ↑(range (nM g)) ↑((range 9).sigma fun α => range (nC (5 * g + mo α)))
    rw [sum_sigma']; /-> ⊢ … = ∑ x ∈ (range 9).sigma fun α => range (nC (5 * g + mo α)), H x.fst x.snd -/ exact sum_nbij _ M I (surjOn_of_injOn_of_card_le _ M I (by simp [(F.2.1 g hg).1])) fun _ _ => rfl
  refine ((sum_congr rfl fun p _ => S fun β k => ip (orb g p) f*(if ang g p = β then hd (5*g+mo (ang g p)) (rad g p) k else 0)*ip (ob g β k) f).trans
    (S fun α j => ∑ β ∈ range 9, ∑ k ∈ range (nC (5*g+mo β)), ip (ob g α j) f*(if α = β then hd (5*g+mo α) j k else 0)*ip (ob g β k) f)).trans (sum_congr rfl fun α hα => ?_)
  --> α : ℕ;  hα : α ∈ range 9
  --> ⊢ ∑ j ∈ range (nC (5 * g + mo α)), ∑ β ∈ range 9, ∑ k ∈ range (nC (5 * g + mo β)), (ip (ob g α j) f * if α = β then hd (5 * g + mo α) j k else 0) * ip (ob g β k) f = quad (ny (5 * g + mo α)) (fun i j => if i < nC (5 * g + mo α) ∧ j < nC (5 * g + mo α) then hd (5 * g + mo α) i j else 0) fun j => y ⟨α, j⟩
  obtain ⟨a, b, c⟩ := F.1.2 (5*g+mo α) (by have := mo5 (mem_range.1 hα); /-> this : mo α < 5  ⊢ 5 * g + mo α < 10 -/ omega)
  --> a : nP (5 * g + mo α) ≤ nA (5 * g + mo α);  b : nC (5 * g + mo α) ≤ ny (5 * g + mo α)
  --> c : ∀ j < nC (5 * g + mo α), cen (5 * g + mo α) j = 3
  have O (j) (hj : j ∈ range (nC (5*g+mo α))) : ip (ob g α j) f = y ⟨α,j⟩ := by
    rw [mem_range] at hj
    --> hj : j < nC (5 * g + mo α)
    rw [← hy, ipEn _ _ _ _ hf]; unfold ob combine; rw [ips _ _ (fun _ => tbp ..) hf]
    --> ⊢ ∑ i ∈ range (nP (5 * g + mo α)), Ug (5 * g + mo α) j i * ip (bp g α i) f = ∑ c ∈ range 4, ∑ a ∈ range (nA (5 * g + mo α)), XC (5 * g + mo α) 3 j c a * ip (dc g α c a) f
    simp [XC, xb, c j hj, uu, hj, dc3, cut a]
  simp only [quad, ite_and, mul_ite, ite_mul, mul_zero, zero_mul, sum_ite_irrel, sum_const_zero, cut b, sum_ite_eq, hα, if_true]
  --> ⊢ ∑ x ∈ range (nC (5 * g + mo α)), ∑ x_1 ∈ range (nC (5 * g + mo α)), ip (ob g α x) f * hd (5 * g + mo α) x x_1 * ip (ob g α x_1) f = ∑ i ∈ range (nC (5 * g + mo α)), ∑ i_1 ∈ range (nC (5 * g + mo α)), y ⟨α, i⟩ * hd (5 * g + mo α) i i_1 * y ⟨α, i_1⟩
  exact sum_congr rfl fun j hj => sum_congr rfl fun k hk => by rw [O j hj, O k hk]
end HC
end
end

-- Module Bl
def Bl.Facts : Prop :=
  (∀ «t» : ℕ, «t» < (Numerics.«nt») → (∀ «i» : ℕ, «i» < (Numerics.«nn» «t») → (((Numerics.«sc» «t» «i») > (0 : ℝ)) ∧ (((Numerics.«ee» «t» «i») > (0 : ℝ)) ∧ (∀ «j» : ℕ, «j» < (Numerics.«nn» «t») → (((Numerics.«own» (8 : ℕ) (((Numerics.«ro» «t» «i») + «j») / (256 : ℕ))) = «t») … (the rest restates the numerics in Lean)
section
noncomputable section
namespace HC
open QM Numerics Finset
section
open Matrix
variable {I J : Type} [Fintype I] [Fintype J] [DecidableEq I] [DecidableEq J]
def qf (A : Matrix I I ℝ) (x : I → ℝ) := x ⬝ᵥ A *ᵥ x
lemma qfe (A : Matrix I I ℝ) (x) : qf A x = ∑ i, ∑ j, x i*A i j*x j := by simp [qf, dotProduct, mulVec, mul_sum, mul_assoc]
lemma qfc (V : Matrix I J ℝ) (A x) : qf (V*A*Vᵀ) x = qf A (Vᵀ *ᵥ x) := by
  simp only [qf, ← mulVec_mulVec]; /-> ⊢ x ⬝ᵥ V *ᵥ A *ᵥ Vᵀ *ᵥ x = Vᵀ *ᵥ x ⬝ᵥ A *ᵥ Vᵀ *ᵥ x -/ rw [dotProduct_mulVec, mulVec_transpose]
lemma good0 (w x : Matrix I I ℝ) (h : ∀ c, qf (w*x*wᵀ) c+c ⬝ᵥ c ≤ qf w c) (y) : ∃ c, qf x y ≤ 2*(c ⬝ᵥ y)-qf w c := by
  have e (c) : qf w c = c ⬝ᵥ wᵀ *ᵥ c := by rw [qf, dotProduct_mulVec, mulVec_transpose, dotProduct_comm]
  have p (c : I → ℝ) : 0 ≤ c ⬝ᵥ c := sum_nonneg fun _ _ => mul_self_nonneg _
  obtain ⟨c, rfl⟩ := LinearMap.surjective_of_injective (f := wᵀ.mulVecLin) ((injective_iff_map_eq_zero _).2 fun c (hc : wᵀ *ᵥ c = 0) => by
    --> c : I → ℝ;  hc : wᵀ *ᵥ c = 0  ⊢ c = 0
    have := h c; rw [qfc, e, hc] at this
    --> this : qf x 0 + c ⬝ᵥ c ≤ c ⬝ᵥ 0
    exact dotProduct_self_eq_zero.1 (le_antisymm (by simpa [qf] using this) (p c))) y
  --> c : I → ℝ  ⊢ ∃ c_1, qf x (wᵀ.mulVecLin c) ≤ 2 * c_1 ⬝ᵥ wᵀ.mulVecLin c - qf w c_1
  refine ⟨c, ?_⟩
  --> ⊢ qf x (wᵀ.mulVecLin c) ≤ 2 * c ⬝ᵥ wᵀ.mulVecLin c - qf w c
  have := h c; rw [qfc] at this; rw [mulVecLin_apply, ← e]; /-> this : qf x (wᵀ *ᵥ c) + c ⬝ᵥ c ≤ qf w c  ⊢ qf x (wᵀ *ᵥ c) ≤ 2 * qf w c - qf w c -/ linarith [p c]
lemma qfn (A B : Matrix I I ℝ) {ε n : ℝ} (h0 : 0 ≤ ε) (hn : Fintype.card I ≤ n) (h : ∀ i j, |A i j-B i j| ≤ ε) (x) : qf A x ≤ qf (B+(ε*n) • 1) x := by
  have : ∑ i, ∑ j, x i*A i j*x j ≤ ∑ i, ∑ j, (x i*B i j*x j+ε/2*(x i*x i+x j*x j)) := sum_le_sum fun i _ => sum_le_sum fun j _ => by
    --> i : I;  x✝¹ : i ∈ univ;  j : I;  x✝ : j ∈ univ
    --> ⊢ x i * A i j * x j ≤ x i * B i j * x j + ε / 2 * (x i * x i + x j * x j)
    obtain ⟨a, b⟩ := abs_le.1 (h i j); /-> a : -ε ≤ A i j - B i j;  b : A i j - B i j ≤ ε -/ nlinarith [sq_nonneg (x i+x j), sq_nonneg (x i-x j)]
  simp only [sum_add_distrib, ← qfe, ← mul_sum, sum_const, nsmul_eq_mul, card_univ] at this
  --> this : qf A x ≤ qf B x + ε / 2 * (∑ x_1, x x_1 * (↑(Fintype.card I) * x x_1) + ↑(Fintype.card I) * ∑ x_1, x x_1 * x x_1)
  have p : 0 ≤ ∑ i, x i*x i := sum_nonneg fun _ _ => mul_self_nonneg _
  have e : qf (B+(ε*n) • 1) x = qf B x+ε*n*∑ i, x i*x i := by simp [qf, add_mulVec, smul_mulVec]; /-> ⊢ x ⬝ᵥ x = ∑ i, x i * x i ∨ ε = 0 ∨ n = 0 -/ simp [dotProduct]
  simp only [mul_left_comm (x _) (Fintype.card I : ℝ), ← mul_sum] at this
  --> this : qf A x ≤ qf B x + ε / 2 * (↑(Fintype.card I) * ∑ i, x i * x i + ↑(Fintype.card I) * ∑ x_1, x x_1 * x x_1)
  nlinarith [mul_nonneg h0 p]
lemma good1 (V : Matrix I J ℝ) (e : J → ℝ) (hc : Fintype.card I = Fintype.card J) (h : V*diagonal e*Vᵀ = 1) (W X : Matrix J J ℝ)
    (H : ∀ y, ∃ c, qf X y ≤ 2*(∑ j, c j*e j*y j)-qf W c) (y) : ∃ c, qf (V*X*Vᵀ) y ≤ 2*(c ⬝ᵥ y)-qf (V*W*Vᵀ) c := by
  obtain ⟨c, k⟩ := H (Vᵀ *ᵥ y)
  --> c : J → ℝ;  k : qf X (Vᵀ *ᵥ y) ≤ 2 * ∑ j, c j * e j * (Vᵀ *ᵥ y) j - qf W c
  refine ⟨(V*diagonal e) *ᵥ c, ?_⟩
  --> ⊢ qf (V * X * Vᵀ) y ≤ 2 * (V * diagonal e) *ᵥ c ⬝ᵥ y - qf (V * W * Vᵀ) ((V * diagonal e) *ᵥ c)
  rw [qfc, qfc, mulVec_mulVec, (mul_eq_one_comm_of_equiv (Fintype.equivOfCardEq hc)).1 h, one_mulVec, ← mulVec_mulVec, dotProduct_comm, dotProduct_mulVec, ← mulVec_transpose]
  --> ⊢ qf X (Vᵀ *ᵥ y) ≤ 2 * Vᵀ *ᵥ y ⬝ᵥ diagonal e *ᵥ c - qf W c
  refine k.trans_eq ?_; congr 2; /-> ⊢ ∑ j, c j * e j * (Vᵀ *ᵥ y) j = Vᵀ *ᵥ y ⬝ᵥ diagonal e *ᵥ c -/ exact sum_congr rfl fun _ _ => by rw [mulVec_diagonal]; /-> x✝¹ : J;  x✝ : x✝¹ ∈ univ  ⊢ c x✝¹ * e x✝¹ * (Vᵀ *ᵥ y) x✝¹ = (Vᵀ *ᵥ y) x✝¹ * (e x✝¹ * c x✝¹) -/ ring
def mt (n : ℕ) (A : ℕ → ℕ → ℝ) : Matrix (Fin n) (Fin n) ℝ := fun i j => A i j
lemma psdf {n A} (h : psd n A) (x : Fin n → ℝ) : 0 ≤ ∑ i : Fin n, ∑ j : Fin n, x i*A i j*x j := psd_reindex h univ Fin.val (by simp) x
lemma goodb (F : Bl.Facts) {t} (ht : t < nt) (y) : ∃ c, qf (mt (nn t) (Pe 1 t)) y ≤ 2*(∑ j : Fin (nn t), c j*ee t j*y j)-qf (mt (nn t) (Pe 0 t)) c := by
  have A := F.1 t ht
  --> A : ∀ i < nn t, sc t i > 0 ∧ ee t i > 0 ∧ ∀ j < nn t, own 8 ((ro t i + j) / 256) = t ∧ xi t i j = xi t j i ∧ ↑(Pn (ro t i + j)) - 36028797018963968 = ↑(Sn (ro t i + j)) - 134217728 * ↑(rW t i) - 33554432 * (↑(rX t j) - 134217728 * ↑(nn t))
  obtain ⟨B, C, D⟩ := F.2.1 t ht
  --> B : psd (nn t) fun i j => wi t i j - sc t i * Pe 0 t i j * sc t j
  --> C : psd (nn t) fun i j => ee t i * sc t i * (xs * xi t i j) * (ee t j * sc t j) - Pe 1 t i j
  --> D : psd (nn t) fun i j => (wi t i j - xs * if i = j then QQ t i j else if j < i then 2 * QQ t i j else 0) - if i = j then 1 else 0
  let w := mt (nn t) (wi t); let x := mt (nn t) (xi t)
  have sx : xᵀ = x := by ext i j; /-> i j : Fin (nn t)  ⊢ xᵀ i j = x i j -/ exact ((A j j.2).2.2 i i.2).2.1
  have P (i j : Fin (nn t)) : (w*x) i j = Pn (ro t i+j)-36028797018963968 := by
    obtain ⟨a, -, b⟩ := (A i i.2).2.2 j j.2
    --> a : own 8 ((ro t ↑i + ↑j) / 256) = t
    --> b : ↑(Pn (ro t ↑i + ↑j)) - 36028797018963968 = ↑(Sn (ro t ↑i + ↑j)) - 134217728 * ↑(rW t ↑i) - 33554432 * (↑(rX t ↑j) - 134217728 * ↑(nn t))
    have d : ro t i+j-off 8 t = i*nn t+j := by unfold ro; /-> ⊢ off 8 t + ↑i * nn t + ↑j - off 8 t = ↑i * nn t + ↑j -/ omega
    have e : (i*nn t+j)/nn t = i := by rw [add_comm, Nat.add_mul_div_right _ _ i.pos, Nat.div_eq_of_lt j.2, zero_add]
    rw [b, ← sx, Matrix.mul_apply]
    --> ⊢ ∑ j_1, w i j_1 * xᵀ j_1 j = ↑(Sn (ro t ↑i + ↑j)) - 134217728 * ↑(rW t ↑i) - 33554432 * (↑(rX t ↑j) - 134217728 * ↑(nn t))
    simp only [Sn, a, d, e, Nat.mul_add_mod_of_lt j.2, i.2, j.2, if_true, SF, rW, rX, transpose_apply, w, x, mt, wi, xi, sum_range]
    --> ⊢ ∑ j_1, (↑(Wn (ro t ↑i + ↑j_1)) - 33554432) * (↑(Xn (ro t ↑j + ↑j_1)) - 134217728) = ↑(∑ i_1, Wn (ro t ↑i + ↑i_1) * Xn (ro t ↑j + ↑i_1)) - 134217728 * ↑(∑ i_1, Wn (ro t ↑i + ↑i_1)) - 33554432 * (↑(∑ i, Xn (ro t ↑j + ↑i)) - 134217728 * ↑(nn t))
    push_cast; simp only [mul_sub, sub_mul, sum_sub_distrib, ← mul_sum, ← sum_mul, sum_const, card_fin, nsmul_eq_mul]; /-> ⊢ ∑ x, ↑(Wn (ro t ↑i + ↑x)) * ↑(Xn (ro t ↑j + ↑x)) - 33554432 * ∑ i, ↑(Xn (ro t ↑j + ↑i)) - ((∑ i_1, ↑(Wn (ro t ↑i + ↑i_1))) * 134217728 - 33554432 * (↑(nn t) * 134217728)) = ∑ x, ↑(Wn (ro t ↑i + ↑x)) * ↑(Xn (ro t ↑j + ↑x)) - 134217728 * ∑ x, ↑(Wn (ro t ↑i + ↑x)) - (33554432 * ∑ x, ↑(Xn (ro t ↑j + ↑x)) - 33554432 * (134217728 * ↑(nn t))) -/ ring
  have Q (i j : Fin (nn t)) : QQ t i j = (w*x*wᵀ) i j := by
    rw [Matrix.mul_apply]
    --> ⊢ QQ t ↑i ↑j = ∑ j_1, (w * x) i j_1 * wᵀ j_1 j
    have e (a : ℕ) : ((a%268435456 : ℕ) : ℝ) = a-268435456*(a/268435456 : ℕ) := eq_sub_of_add_eq (by exact_mod_cast Nat.mod_add_div a 268435456)
    simp only [P]; simp only [QQ, rP, rW, i.2, j.2, if_true, transpose_apply, w, mt, wi, sum_range]
    --> ⊢ ↑(∑ i_1, Pn (ro t ↑i + ↑i_1) % 268435456 * Wn (ro t ↑j + ↑i_1)) + 268435456 * ↑(∑ i_1, Pn (ro t ↑i + ↑i_1) / 268435456 * Wn (ro t ↑j + ↑i_1)) - 33554432 * ∑ i_1, ↑(Pn (ro t ↑i + ↑i_1)) - 36028797018963968 * (↑(∑ i, Wn (ro t ↑j + ↑i)) - 33554432 * ↑(nn t)) = ∑ x, (↑(Pn (ro t ↑i + ↑x)) - 36028797018963968) * (↑(Wn (ro t ↑j + ↑x)) - 33554432)
    push_cast; simp only [e, mul_sub, sub_mul, mul_assoc, sum_sub_distrib, ← mul_sum, ← sum_mul, sum_const, card_fin, nsmul_eq_mul]; ring
  have S (i j : Fin (nn t)) : QQ t i j = QQ t j i := by
    rw [Q, Q, ← transpose_apply (w*x*wᵀ) i j]; /-> ⊢ (w * x * wᵀ) i j = (w * x * wᵀ)ᵀ i j -/ simp only [transpose_mul, transpose_transpose, sx, Matrix.mul_assoc]
  obtain ⟨c, h⟩ := good0 w (xs • x) (fun c => by
    --> c : Fin (nn t) → ℝ  ⊢ qf (w * xs • x * wᵀ) c + c ⬝ᵥ c ≤ qf w c
    have := psdf D c
    --> this : 0 ≤ ∑ i, ∑ j, c i * ((wi t ↑i ↑j - xs * if ↑i = ↑j then QQ t ↑i ↑j else if ↑j < ↑i then 2 * QQ t ↑i ↑j else 0) - if ↑i = ↑j then 1 else 0) * c j
    have T (f : Fin (nn t) → Fin (nn t) → ℝ) (h : ∀ i j, f i j+f j i = 0) : ∑ i, ∑ j, f i j = 0 := by
      have : ∑ i, ∑ j, (f i j+f j i) = 0 := by simp [h]
      simp only [sum_add_distrib] at this; rw [sum_comm (f := fun i j => f j i)] at this; /-> this : ∑ x, ∑ x_1, f x x_1 + ∑ y, ∑ x, f y x = 0 -/ linarith
    have U := T (fun i j => c i*(wi t i j-xs*(if i.1 = j then QQ t i j else if j.1 < i then 2*QQ t i j else 0)-if i.1 = j then 1 else 0)*c j-c i*w i j*c j+c i*(xs*QQ t i j)*c j+c i*(1 : Matrix _ _ ℝ) i j*c j) fun i j => by
      --> i j : Fin (nn t)
      --> ⊢ c i * ((wi t ↑i ↑j - xs * if ↑i = ↑j then QQ t ↑i ↑j else if ↑j < ↑i then 2 * QQ t ↑i ↑j else 0) - if ↑i = ↑j then 1 else 0) * c j - c i * w i j * c j + c i * (xs * QQ t ↑i ↑j) * c j + c i * 1 i j * c j + (c j * ((wi t ↑j ↑i - xs * if ↑j = ↑i then QQ t ↑j ↑i else if ↑i < ↑j then 2 * QQ t ↑j ↑i else 0) - if ↑j = ↑i then 1 else 0) * c i - c j * w j i * c i + c j * (xs * QQ t ↑j ↑i) * c i + c j * 1 j i * c i) = 0
      simp only [S j i, w, mt, one_apply, Fin.ext_iff]; /-> ⊢ … - c i * wi t ↑i ↑j * c j + c i * (xs * QQ t ↑i ↑j) * c j + (c i * if ↑i = ↑j then 1 else 0) * c j + (c j * ((wi t ↑j ↑i - xs * if ↑j = ↑i then QQ t ↑i ↑j else if ↑i < ↑j then 2 * QQ t ↑i ↑j else 0) - if ↑j = ↑i then 1 else 0) * c i - c j * wi t ↑j ↑i * c i + c j * (xs * QQ t ↑i ↑j) * c i + (c j * if ↑j = ↑i then 1 else 0) * c i) = 0 -/ split_ifs <;> first | omega | ring
    --> U : ∑ i, ∑ j, (c i * ((wi t ↑i ↑j - xs * if ↑i = ↑j then QQ t ↑i ↑j else if ↑j < ↑i then 2 * QQ t ↑i ↑j else 0) - if ↑i = ↑j then 1 else 0) * c j - c i * w i j * c j + c i * (xs * QQ t ↑i ↑j) * c j + c i * 1 i j * c j) = 0
    simp only [sum_add_distrib, sum_sub_distrib] at U
    --> U : ∑ x, ∑ x_1, c x * ((wi t ↑x ↑x_1 - xs * if ↑x = ↑x_1 then QQ t ↑x ↑x_1 else if ↑x_1 < ↑x then 2 * QQ t ↑x ↑x_1 else 0) - if ↑x = ↑x_1 then 1 else 0) * c x_1 - ∑ x, ∑ x_1, c x * w x x_1 * c x_1 + ∑ x, ∑ x_1, c x * (xs * QQ t ↑x ↑x_1) * c x_1 + ∑ x, ∑ x_1, c x * 1 x x_1 * c x_1 = 0
    rw [← qfe w, ← qfe 1, qf.eq_1 1, one_mulVec] at U
    --> U : … - qf w c + … + c ⬝ᵥ c = 0
    rw [qfe]; simp only [Matrix.mul_smul, Matrix.smul_mul, Matrix.smul_apply, ← Q, smul_eq_mul]; linarith) fun j => ee t j*sc t j*y j
  --> c : Fin (nn t) → ℝ
  --> h : (qf (xs • x) fun j => ee t ↑j * sc t ↑j * y j) ≤ (2 * c ⬝ᵥ fun j => ee t ↑j * sc t ↑j * y j) - qf w c
  refine ⟨fun j => c j*sc t j, ?_⟩
  --> ⊢ qf (mt (nn t) (Pe 1 t)) y ≤ 2 * ∑ j, (fun j => c j * sc t ↑j) j * ee t ↑j * y j - qf (mt (nn t) (Pe 0 t)) fun j => c j * sc t ↑j
  have b := psdf B c; have d := psdf C y
  --> b : 0 ≤ ∑ i, ∑ j, c i * (wi t ↑i ↑j - sc t ↑i * Pe 0 t ↑i ↑j * sc t ↑j) * c j
  --> d : 0 ≤ ∑ i, ∑ j, y i * (ee t ↑i * sc t ↑i * (xs * xi t ↑i ↑j) * (ee t ↑j * sc t ↑j) - Pe 1 t ↑i ↑j) * y j
  simp only [mul_sub, sub_mul, sum_sub_distrib] at b d
  --> b : 0 ≤ ∑ x, ∑ x_1, c x * wi t ↑x ↑x_1 * c x_1 - ∑ x, ∑ x_1, c x * (sc t ↑x * Pe 0 t ↑x ↑x_1 * sc t ↑x_1) * c x_1
  --> d : 0 ≤ ∑ x, ∑ x_1, y x * (ee t ↑x * sc t ↑x * (xs * xi t ↑x ↑x_1) * (ee t ↑x_1 * sc t ↑x_1)) * y x_1 - ∑ x, ∑ x_1, y x * Pe 1 t ↑x ↑x_1 * y x_1
  simp only [qfe, dotProduct, Matrix.smul_apply, smul_eq_mul, w, x, mt] at h ⊢
  --> h : ∑ i, ∑ j, ee t ↑i * sc t ↑i * y i * (xs * xi t ↑i ↑j) * (ee t ↑j * sc t ↑j * y j) ≤ 2 * ∑ x, c x * (ee t ↑x * sc t ↑x * y x) - ∑ i, ∑ j, c i * wi t ↑i ↑j * c j
  --> ⊢ ∑ i, ∑ j, y i * Pe 1 t ↑i ↑j * y j ≤ 2 * ∑ x, c x * sc t ↑x * ee t ↑x * y x - ∑ i, ∑ j, c i * sc t ↑i * Pe 0 t ↑i ↑j * (c j * sc t ↑j)
  simp only [mul_assoc, mul_comm, mul_left_comm] at b d h ⊢; linarith
lemma cm0 {k a b c d} (h : cm k a b c d = 0) : ∀ u ∈ range (ns k a b), ∀ v ∈ range (ns k c d), vb k a b u ≠ vb k c d v := by
  intro u hu v hv; /-> u : ℕ;  hu : u ∈ range (ns k a b);  v : ℕ;  hv : v ∈ range (ns k c d) -/ simpa using sum_eq_zero_iff.1 (sum_eq_zero_iff.1 h u hu) v hv
lemma near (E : Er.Facts) (F : Bl.Facts) {g p q r s} (hg : g < 2) (hp : p < nM g) (hq : q < nM g) (hr : r < nM g) (hs : s < nM g) :
    XP g 2 p q r s = (if p = r ∧ q = s then 1 else 0) ∧ |chem g p r q s-XP g 0 p q r s| ≤ tiny ∧ |XX g p q r s-XP g 1 p q r s| ≤ tiny := by
  refine (F.2.2.2.1 g hg p hp q hq r hr s hs).elim (fun h => ?_) id
  --> h : live (ang g p) (ang g q) (ang g r) (ang g s) = 0
  simp only [live, Nat.add_eq_zero_iff] at h
  --> h : ((cm 0 (ang g p) (ang g q) (ang g r) (ang g s) = 0 ∧ lv (ang g p) (ang g r) (ang g q) (ang g s) = 0) ∧ zl (ang g p) (ang g q) (ang g r) (ang g s) = 0) ∧ zl (ang g q) (ang g p) (ang g s) (ang g r) = 0
  obtain ⟨⟨⟨a, b⟩, c⟩, d⟩ := h
  --> d : zl (ang g q) (ang g p) (ang g s) (ang g r) = 0
  --> c : zl (ang g p) (ang g q) (ang g r) (ang g s) = 0
  --> a : cm 0 (ang g p) (ang g q) (ang g r) (ang g s) = 0
  --> b : lv (ang g p) (ang g r) (ang g q) (ang g s) = 0
  have X (h) : XP g h p q r s = 0 := sum_eq_zero fun u hu => sum_eq_zero fun v hv => if_neg (cm0 a u hu v hv)
  have Y {p q r s} (a : cm 1 (ang g p) (ang g q) (ang g r) (ang g s) = 0) (h) : YG g h p q r s = 0 := sum_eq_zero fun u hu => sum_eq_zero fun v hv => if_neg (cm0 a u hu v hv)
  have Z {p q r s} (a : zl (ang g p) (ang g q) (ang g r) (ang g s) = 0) : ZZ g p q r s = 0 := by
    simp only [zl, Nat.add_eq_zero_iff] at a
    --> a : (cm 1 (ang g p) (ang g r) (ang g s) (ang g q) = 0 ∧ cm 1 (ang g p) (ang g s) (ang g r) (ang g q) = 0) ∧ (if ang g p = ang g r ∧ ang g q = ang g s then 1 else 0) = 0
    have := a.2
    --> this : (if ang g p = ang g r ∧ ang g q = ang g s then 1 else 0) = 0
    simp only [ZZ, Y a.1.1, Y a.1.2, Ck]; clear * - this; /-> ⊢ (0 - 0 - 2 * 0 + if q = s then ((if ang g p = ang g r then ck g 1 p r else 0) - if ang g p = ang g r then ck g 0 p r else 0) + if p = r then nu g else 0 else 0) = 0 -/ grind
  rw [if_neg (by rintro ⟨rfl, rfl⟩; /-> hr : p < nM g;  hs : q < nM g;  d : zl (ang g q) (ang g p) (ang g q) (ang g p) = 0;  c : zl (ang g p) (ang g q) (ang g p) (ang g q) = 0;  a : cm 0 (ang g p) (ang g q) (ang g p) (ang g q) = 0;  b : lv (ang g p) (ang g p) (ang g q) (ang g q) = 0;  X : ∀ (h : ℕ), XP g h p q p q = 0  ⊢ False -/ simp [zl] at c)]
  --> ⊢ XP g 2 p q r s = 0 ∧ |chem g p r q s - XP g 0 p q r s| ≤ tiny ∧ |XX g p q r s - XP g 1 p q r s| ≤ tiny
  simp only [X, XX, Z c, Z d, (chem_eq E (by omega) hp hr hq hs).2 b]; /-> ⊢ True ∧ |0 - 0| ≤ tiny ∧ |0 + 0 - 0| ≤ tiny -/ norm_num [tiny]
lemma good (E : Er.Facts) (F : Bl.Facts) {g} (hg : g < 2) (y : Fin (nM g) × Fin (nM g) → ℝ) :
    ∃ c : Fin (nM g) × Fin (nM g) → ℝ, ∑ i, ∑ j, y i*XX g i.1 i.2 j.1 j.2*y j ≤ 2*(∑ i, c i*y i)-∑ i, ∑ j, c i*chem g i.1 j.1 i.2 j.2*c j := by
  obtain ⟨h2, hc, ht, hv⟩ := F.2.2.1 g hg
  --> h2 : nM g ≤ 200;  hc : ∑ b ∈ range nb, nn (pt g b) = nM g * nM g;  ht : ∀ b < nb, pt g b < nt
  --> hv : ∀ p < nM g, ∀ q < nM g, ∀ a < ns 0 (ang g p) (ang g q), vb 0 (ang g p) (ang g q) a < nb ∧ vp g 0 p q a < nn (pt g (vb 0 (ang g p) (ang g q) a))
  let J := (b : Fin nb) × Fin (nn (pt g b))
  let k (i : Fin (nM g) × Fin (nM g)) (a : Fin (ns 0 (ang g i.1) (ang g i.2))) : J := ⟨⟨_, (hv _ i.1.2 _ i.2.2 a a.2).1⟩, ⟨_, (hv _ i.1.2 _ i.2.2 a a.2).2⟩⟩
  let V : Matrix (Fin (nM g) × Fin (nM g)) J ℝ := of fun i j => ∑ a, if k i a = j then vv g 0 i.1 i.2 a else 0
  let B (A : ℕ → ℕ → ℕ → ℝ) : Matrix J J ℝ := of fun i j => if i.1.1 = j.1.1 then A (pt g i.1) i.2 j.2 else 0
  have R (i) (f : J → ℝ) : ∑ j, V i j*f j = ∑ a : Fin (ns 0 (ang g i.1) (ang g i.2)), vv g 0 i.1 i.2 a*f (k i a) := by
    simp only [V, of_apply, sum_mul]; rw [sum_comm]; /-> ⊢ ∑ y, ∑ x, (if k i y = x then vv g 0 ↑i.1 ↑i.2 ↑y else 0) * f x = ∑ a, vv g 0 ↑i.1 ↑i.2 ↑a * f (k i a) -/ simp
  have X (h i j) : (V*B (Pb h)*Vᵀ) i j = XP g h i.1 i.2 j.1 j.2 := by
    simp only [Matrix.mul_assoc]; simp only [Matrix.mul_apply, transpose_apply, mul_comm _ (V j _), R]
    --> ⊢ ∑ a, vv g 0 ↑i.1 ↑i.2 ↑a * ∑ a_1, vv g 0 ↑j.1 ↑j.2 ↑a_1 * B (Pb h) (k i a) (k j a_1) = XP g h ↑i.1 ↑i.2 ↑j.1 ↑j.2
    simp only [XP, sum_range, mul_sum, B, of_apply, k, mul_ite, mul_zero, mul_assoc]
  have N (i j : Fin (nM g) × Fin (nM g)) := near E F hg i.1.2 i.2.2 j.1.2 j.2.2
  --> N : ∀ (i j : Fin (nM g) × Fin (nM g)), (XP g 2 ↑i.1 ↑i.2 ↑j.1 ↑j.2 = if ↑i.1 = ↑j.1 ∧ ↑i.2 = ↑j.2 then 1 else 0) ∧ |chem g ↑i.1 ↑j.1 ↑i.2 ↑j.2 - XP g 0 ↑i.1 ↑i.2 ↑j.1 ↑j.2| ≤ tiny ∧ |XX g ↑i.1 ↑i.2 ↑j.1 ↑j.2 - XP g 1 ↑i.1 ↑i.2 ↑j.1 ↑j.2| ≤ tiny
  have O : V*B (Pb 2)*Vᵀ = 1 := by ext i j; rw [X, (N i j).1]; /-> i j : Fin (nM g) × Fin (nM g)  ⊢ (if ↑i.1 = ↑j.1 ∧ ↑i.2 = ↑j.2 then 1 else 0) = 1 i j -/ simp [one_apply, Prod.ext_iff, Fin.ext_iff]
  have D : B (Pb 2) = diagonal fun j : J => ee (pt g j.1) j.2 := by
    ext ⟨a, i⟩ ⟨b, j⟩; by_cases h : a = b
    --> a : Fin nb;  i : Fin (nn (pt g ↑a));  b : Fin nb;  j : Fin (nn (pt g ↑b));  h : a = b
    --> ⊢ B (Pb 2) ⟨a, i⟩ ⟨b, j⟩ = diagonal (fun j => ee (pt g ↑j.fst) ↑j.snd) ⟨a, i⟩ ⟨b, j⟩
    · subst h; /-> j : Fin (nn (pt g ↑a))  ⊢ B (Pb 2) ⟨a, i⟩ ⟨a, j⟩ = diagonal (fun j => ee (pt g ↑j.fst) ↑j.snd) ⟨a, i⟩ ⟨a, j⟩ -/ simp [B, Pb, diagonal_apply, Fin.val_inj, J]
    --> a : Fin nb;  i : Fin (nn (pt g ↑a));  b : Fin nb;  j : Fin (nn (pt g ↑b));  h : ¬a = b
    --> ⊢ B (Pb 2) ⟨a, i⟩ ⟨b, j⟩ = diagonal (fun j => ee (pt g ↑j.fst) ↑j.snd) ⟨a, i⟩ ⟨b, j⟩
    · simp [B, diagonal_apply, Fin.val_inj, h, J]
  have P (h) : V*B (Pe h)*Vᵀ = V*B (Pb h)*Vᵀ+(tiny*40000) • 1 := by
    have : B (Pe h) = B (Pb h)+(tiny*40000) • B (Pb 2) := by ext i j; simp [B, Pe]; /-> i j : J  ⊢ (if ↑i.fst = ↑j.fst then Pb h (pt g ↑i.fst) ↑i.snd ↑j.snd + tiny * 40000 * Pb 2 (pt g ↑i.fst) ↑i.snd ↑j.snd else 0) = (if ↑i.fst = ↑j.fst then Pb h (pt g ↑i.fst) ↑i.snd ↑j.snd else 0) + if ↑i.fst = ↑j.fst then tiny * 40000 * Pb 2 (pt g ↑i.fst) ↑i.snd ↑j.snd else 0 -/ split_ifs <;> simp
    rw [this, ← O]; /-> ⊢ V * (B (Pb h) + (tiny * 40000) • B (Pb 2)) * Vᵀ = V * B (Pb h) * Vᵀ + (tiny * 40000) • (V * B (Pb 2) * Vᵀ) -/ simp only [Matrix.mul_add, Matrix.add_mul, Matrix.mul_smul, Matrix.smul_mul]
  have Q (A x) : qf (B A) x = ∑ b : Fin nb, qf (mt (nn (pt g b)) (A (pt g b))) fun j => x ⟨b,j⟩ := by
    simp only [qfe]; rw [Fintype.sum_sigma]; refine sum_congr rfl fun b _ => sum_congr rfl fun i _ => ?_
    --> b : Fin nb;  x✝¹ : b ∈ univ;  i : Fin (nn (pt g ↑b));  x✝ : i ∈ univ
    --> ⊢ ∑ j, x ⟨b, i⟩ * B A ⟨b, i⟩ j * x j = ∑ j, x ⟨b, i⟩ * mt (nn (pt g ↑b)) (A (pt g ↑b)) i j * x ⟨b, j⟩
    rw [Fintype.sum_sigma]; /-> ⊢ ∑ x_1, ∑ y, x ⟨b, i⟩ * B A ⟨b, i⟩ ⟨x_1, y⟩ * x ⟨x_1, y⟩ = … -/ simp [B, Fin.val_inj, mt]
  obtain ⟨c, h⟩ := good1 V _ (by simp [J, ← hc, sum_range]) (D ▸ O) (B (Pe 0)) (B (Pe 1)) (fun y => by
    --> y : J → ℝ  ⊢ ∃ c, qf (B (Pe 1)) y ≤ 2 * ∑ j, c j * ee (pt g ↑j.fst) ↑j.snd * y j - qf (B (Pe 0)) c
    choose c h using fun b : Fin nb => goodb F (ht b b.2) fun j => y ⟨b,j⟩
    --> c : (b : Fin nb) → Fin (nn (pt g ↑b)) → ℝ
    --> h : ∀ (b : Fin nb), (qf (mt (nn (pt g ↑b)) (Pe 1 (pt g ↑b))) fun j => y ⟨b, j⟩) ≤ 2 * ∑ j, c b j * ee (pt g ↑b) ↑j * y ⟨b, j⟩ - qf (mt (nn (pt g ↑b)) (Pe 0 (pt g ↑b))) (c b)
    refine ⟨fun j => c j.1 j.2, ?_⟩
    --> ⊢ qf (B (Pe 1)) y ≤ 2 * ∑ j, (fun j => c j.fst j.snd) j * ee (pt g ↑j.fst) ↑j.snd * y j - qf (B (Pe 0)) fun j => c j.fst j.snd
    rw [Q, Q, Fintype.sum_sigma, mul_sum, ← sum_sub_distrib]; exact sum_le_sum fun b _ => h b) y
  --> c : Fin (nM g) × Fin (nM g) → ℝ;  h : qf (V * B (Pe 1) * Vᵀ) y ≤ 2 * c ⬝ᵥ y - qf (V * B (Pe 0) * Vᵀ) c
  have n : (Fintype.card (Fin (nM g) × Fin (nM g)) : ℝ) ≤ 40000 := by simp; /-> ⊢ ↑(nM g) * ↑(nM g) ≤ 40000 -/ exact_mod_cast Nat.mul_le_mul h2 h2
  have t0 : 0 ≤ tiny := by norm_num [tiny]
  have a := qfn (of fun i j => chem g i.1 j.1 i.2 j.2) (V*B (Pb 0)*Vᵀ) t0 n (fun i j => by rw [X]; exact (N i j).2.1) c
  --> a : qf (of fun i j => chem g ↑i.1 ↑j.1 ↑i.2 ↑j.2) c ≤ qf (V * B (Pb 0) * Vᵀ + (tiny * 40000) • 1) c
  have b := qfn (of fun i j => XX g i.1 i.2 j.1 j.2) (V*B (Pb 1)*Vᵀ) t0 n (fun i j => by rw [X]; exact (N i j).2.2) y
  --> b : qf (of fun i j => XX g ↑i.1 ↑i.2 ↑j.1 ↑j.2) y ≤ qf (V * B (Pb 1) * Vᵀ + (tiny * 40000) • 1) y
  rw [← P, qfe] at a b; simp only [of_apply, dotProduct] at a b h
  --> h : qf (V * B (Pe 1) * Vᵀ) y ≤ 2 * ∑ i, c i * y i - qf (V * B (Pe 0) * Vᵀ) c
  --> a : ∑ i, ∑ j, c i * chem g ↑i.1 ↑j.1 ↑i.2 ↑j.2 * c j ≤ qf (V * B (Pe 0) * Vᵀ) c
  --> b : ∑ i, ∑ j, y i * XX g ↑i.1 ↑i.2 ↑j.1 ↑j.2 * y j ≤ qf (V * B (Pe 1) * Vᵀ) y
  exact ⟨c, by linarith⟩
end
lemma YGpos {E : Type} [SeminormedAddCommGroup E] [InnerProductSpace ℝ E] {ι} (S : Finset ι) (p q : ι → ℕ) (u : ι → E) (g h) :
    0 ≤ ∑ i ∈ S, ∑ j ∈ S, YG g h (p i) (q i) (p j) (q j)*inner ℝ (u i) (u j) := by
  have Y (b i j) : Yb b i j = ∑ r ∈ range (fr b), fs b i*fd (fo b+i*fr b+r)*(fs b j*fd (fo b+j*fr b+r)) := by
    rw [Yb, show g6 b 0 0 (max i j) (min i j) = f6 b 0 0 (max i j) (min i j) from memo4 6 f6 ..]; simp only [f6, min_le_max, if_true, mul_sum]
    --> ⊢ ∑ i_1 ∈ range (fr b), fs b (max i j) * fs b (min i j) * (fd (fo b + max i j * fr b + i_1) * fd (fo b + min i j * fr b + i_1)) = …
    refine sum_congr rfl fun _ _ => ?_
    --> x✝ : x✝¹ ∈ range (fr b)
    --> ⊢ fs b (max i j) * fs b (min i j) * (fd (fo b + max i j * fr b + x✝¹) * fd (fo b + min i j * fr b + x✝¹)) = fs b i * fd (fo b + i * fr b + x✝¹) * (fs b j * fd (fo b + j * fr b + x✝¹))
    rcases le_total i j with h | h <;> simp only [max_eq_left, max_eq_right, min_eq_left, min_eq_right, h] <;> ring
  let T := S.sigma fun i => range (ns 1 (ang g (p i)) (ang g (q i)))
  let b (i : (_ : ι) × ℕ) := vb 1 (ang g (p i.1)) (ang g (q i.1)) i.2
  let w (i : (_ : ι) × ℕ) := vv g 1 (p i.1) (q i.1) i.2 • u i.1
  let l (i : (_ : ι) × ℕ) := vp g 1 (p i.1) (q i.1) i.2
  have : 0 ≤ ∑ i ∈ T, ∑ j ∈ T with b i = b j, Yb (gt g h (b i)) (l i) (l j)*inner ℝ (w i) (w j) := by
    rw [← sum_fiberwise_of_maps_to (g := b) (t := T.image b) fun _ => mem_image_of_mem b]
    --> ⊢ 0 ≤ ∑ j ∈ image b T, ∑ i ∈ T with b i = j, …
    refine sum_nonneg fun c _ => ?_
    --> c : ℕ;  x✝ : c ∈ image b T
    --> ⊢ 0 ≤ ∑ i ∈ T with b i = c, ∑ j ∈ T with b i = b j, Yb (gt g h (b i)) (l i) (l j) * inner ℝ (w i) (w j)
    rw [sum_congr rfl fun i hi => by rw [(mem_filter.1 hi).2]]
    --> ⊢ 0 ≤ ∑ i ∈ T with b i = c, ∑ j ∈ T with c = b j, Yb (gt g h c) (l i) (l j) * inner ℝ (w i) (w j)
    simp only [eq_comm (a := c), Y, sum_mul, sum_comm (t := range _)]
    --> ⊢ 0 ≤ ∑ y ∈ range (fr (gt g h c)), ∑ x ∈ T with b x = c, ∑ x_1 ∈ T with b x_1 = c, fs (gt g h c) (l x) * fd (fo (gt g h c) + l x * fr (gt g h c) + y) * (fs (gt g h c) (l x_1) * fd (fo (gt g h c) + l x_1 * fr (gt g h c) + y)) * inner ℝ (w x) (w x_1)
    refine sum_nonneg fun r _ => (real_inner_self_nonneg (x := ∑ i ∈ T with b i = c, (fs (gt g h c) (l i)*fd (fo (gt g h c)+l i*fr (gt g h c)+r)) • w i)).trans_eq ?_
    --> r : ℕ;  x✝ : r ∈ range (fr (gt g h c))
    --> ⊢ inner ℝ (∑ i ∈ T with b i = c, (fs (gt g h c) (l i) * fd (fo (gt g h c) + l i * fr (gt g h c) + r)) • w i) (∑ i ∈ T with b i = c, (fs (gt g h c) (l i) * fd (fo (gt g h c) + l i * fr (gt g h c) + r)) • w i) = ∑ x ∈ T with b x = c, ∑ x_1 ∈ T with b x_1 = c, fs (gt g h c) (l x) * fd (fo (gt g h c) + l x * fr (gt g h c) + r) * (fs (gt g h c) (l x_1) * fd (… + r)) * inner ℝ (w x) (w x_1)
    rw [sum_inner]; simp only [inner_sum, real_inner_smul_left, real_inner_smul_right]
    --> ⊢ ∑ x ∈ T with b x = c, ∑ x_1 ∈ T with b x_1 = c, fs (gt g h c) (l x_1) * … * (fs (gt g h c) (l x) * fd (fo (gt g h c) + l x * fr (gt g h c) + r) * inner ℝ (w x) (w x_1)) = ∑ x ∈ T with b x = c, ∑ x_1 ∈ T with b x_1 = c, fs (gt g h c) (l x) * fd (fo (gt g h c) + l x * fr (gt g h c) + r) * (fs (gt g h c) (l x_1) * fd (fo (gt g h c) + l x_1 * fr (gt g h c) + r)) * inner ℝ (w x) (w x_1)
    exact sum_congr rfl fun _ _ => sum_congr rfl fun _ _ => by ring
  refine this.trans_eq ?_
  --> ⊢ ∑ i ∈ T, ∑ j ∈ T with b i = b j, Yb (gt g h (b i)) (l i) (l j) * inner ℝ (w i) (w j) = …
  simp only [sum_filter, T, sum_sigma, YG, sum_mul]; refine sum_congr rfl fun _ _ => ?_
  --> x✝¹ : ι;  x✝ : x✝¹ ∈ S  ⊢ (long)
  rw [sum_comm]; iterate 3 refine sum_congr rfl fun _ _ => ?_
  --> x✝⁶ : x✝⁷ ∈ S;  x✝⁴ : x✝⁵ ∈ S;  x✝² : x✝³ ∈ range (ns 1 (ang g (p x✝⁷)) (ang g (q x✝⁷)))
  --> x✝ : x✝¹ ∈ range (ns 1 (ang g (p x✝⁵)) (ang g (q x✝⁵)))  ⊢ (long)
  simp only [b, w, l, real_inner_smul_left, real_inner_smul_right]; split_ifs <;> ring
end HC
end
end

-- Module Rd
section
noncomputable section
namespace HC
open QM Numerics Finset SpinOrbitals
variable {σ cn : ℕ → ℕ} (m : SpinOrbitals σ cn)
lemma splitn (p) (u : Fock) : inner ℝ u u = inner ℝ (m.a p u) (m.a p u)+inner ℝ (m.c p u) (m.c p u) := by
  rw [m.inner_c]; /-> ⊢ inner ℝ u u = inner ℝ ((m.a p) u) ((m.a p) u) + (δ p p * inner ℝ u u - inner ℝ ((m.a p) u) ((m.a p) u)) -/ simp [δ]
lemma integ (S : Finset ℕ) (k : ℤ) (u : Fock) : 0 ≤ ∑ p ∈ S, ∑ q ∈ S, inner ℝ (m.a q (m.a p u)) (m.a q (m.a p u)) - 2*k*∑ p ∈ S, inner ℝ (m.a p u) (m.a p u) + k*(k+1)*inner ℝ u u := by
  induction S using Finset.induction generalizing k u with
  | empty =>
    --> ⊢ 0 ≤ ∑ p ∈ ∅, ∑ q ∈ ∅, … - 2 * ↑k * ∑ p ∈ ∅, inner ℝ ((m.a p) u) ((m.a p) u) + ↑k * (↑k + 1) * inner ℝ u u
    have : (0:ℤ) ≤ k*(k+1) := by by_cases h : 0 ≤ k <;> nlinarith
    simp only [sum_empty, mul_zero, sub_zero, zero_add]; /-> ⊢ 0 ≤ ↑k * (↑k + 1) * inner ℝ u u -/ exact mul_nonneg (by exact_mod_cast this) real_inner_self_nonneg
  | insert r S hr ih =>
    --> r : ℕ;  hr : r ∉ S
    --> ih : ∀ (k : ℤ) (u : Fock), 0 ≤ ∑ p ∈ S, ∑ q ∈ S, inner ℝ ((m.a q) ((m.a p) u)) ((m.a q) ((m.a p) u)) - 2 * ↑k * ∑ p ∈ S, inner ℝ ((m.a p) u) ((m.a p) u) + ↑k * (↑k + 1) * inner ℝ u u
    --> ⊢ 0 ≤ ∑ p ∈ insert r S, ∑ q ∈ insert r S, … - 2 * ↑k * ∑ p ∈ insert r S, inner ℝ ((m.a p) u) ((m.a p) u) + ↑k * (↑k + 1) * inner ℝ u u
    have A := ih (k-1) (m.a r u); have B := ih k (m.c r u)
    --> A : 0 ≤ ∑ p ∈ S, ∑ q ∈ S, inner ℝ ((m.a q) ((m.a p) ((m.a r) u))) ((m.a q) ((m.a p) ((m.a r) u))) - 2 * ↑(k - 1) * ∑ p ∈ S, inner ℝ ((m.a p) ((m.a r) u)) ((m.a p) ((m.a r) u)) + ↑(k - 1) * (↑(k - 1) + 1) * inner ℝ ((m.a r) u) ((m.a r) u)
    --> B : 0 ≤ ∑ p ∈ S, ∑ q ∈ S, inner ℝ ((m.a q) ((m.a p) ((m.c r) u))) ((m.a q) ((m.a p) ((m.c r) u))) - 2 * ↑k * ∑ p ∈ S, inner ℝ ((m.a p) ((m.c r) u)) ((m.a p) ((m.c r) u)) + ↑k * (↑k + 1) * inner ℝ ((m.c r) u) ((m.c r) u)
    have z : m.a r (m.a r u) = 0 := by have := m.aa r r u; /-> this : (m.a r) ((m.a r) u) = -(m.a r) ((m.a r) u) -/ linear_combination (norm := module) (1/2:ℝ) • this
    have c (p) (hp : p ∈ S) (w) : m.a p (m.c r w) = -m.c r (m.a p w) := by rw [m.ac, δ, if_neg (by grind)]; /-> ⊢ 0 • w - (m.c r) ((m.a p) w) = -(m.c r) ((m.a p) w) -/ simp
    simp +contextual only [c, map_neg, neg_neg, inner_neg_neg] at B
    --> B : 0 ≤ ∑ x ∈ S, ∑ x_1 ∈ S, inner ℝ ((m.c r) ((m.a x_1) ((m.a x) u))) ((m.c r) ((m.a x_1) ((m.a x) u))) - 2 * ↑k * ∑ x ∈ S, inner ℝ ((m.c r) ((m.a x) u)) ((m.c r) ((m.a x) u)) + …
    simp only [sum_insert hr, sum_add_distrib, z, inner_zero_left]
    --> ⊢ 0 ≤ 0 + ∑ q ∈ S, inner ℝ ((m.a q) ((m.a r) u)) ((m.a q) ((m.a r) u)) + (∑ x ∈ S, inner ℝ ((m.a r) ((m.a x) u)) ((m.a r) ((m.a x) u)) + ∑ x ∈ S, ∑ q ∈ S, inner ℝ ((m.a q) ((m.a x) u)) ((m.a q) ((m.a x) u))) - 2 * ↑k * (inner ℝ ((m.a r) u) ((m.a r) u) + ∑ p ∈ S, inner ℝ ((m.a p) u) ((m.a p) u)) + ↑k * (↑k + 1) * inner ℝ u u
    simp only [m.inner_c, δ, if_true, one_mul, sum_sub_distrib] at B
    --> B : 0 ≤ ∑ x ∈ S, ∑ x_1 ∈ S, inner ℝ ((m.a x_1) ((m.a x) u)) ((m.a x_1) ((m.a x) u)) - ∑ x ∈ S, ∑ x_1 ∈ S, inner ℝ ((m.a r) ((m.a x_1) ((m.a x) u))) ((m.a r) ((m.a x_1) ((m.a x) u))) - 2 * ↑k * (∑ x ∈ S, inner ℝ ((m.a x) u) ((m.a x) u) - ∑ x ∈ S, inner ℝ ((m.a r) ((m.a x) u)) ((m.a r) ((m.a x) u))) + ↑k * (↑k + 1) * (inner ℝ u u - inner ℝ ((m.a r) u) ((m.a r) u))
    have e (p w) : inner ℝ (m.a p (m.a r w)) (m.a p (m.a r w)) = inner ℝ (m.a r (m.a p w)) (m.a r (m.a p w)) := by rw [m.aa, inner_neg_neg]
    simp only [fun p => m.aa p r u, map_neg, inner_neg_neg, fun p q => e q (m.a p u)] at A ⊢
    --> A : 0 ≤ ∑ x ∈ S, ∑ x_1 ∈ S, inner ℝ ((m.a r) ((m.a x_1) ((m.a x) u))) ((m.a r) ((m.a x_1) ((m.a x) u))) - 2 * ↑(k - 1) * ∑ x ∈ S, inner ℝ ((m.a r) ((m.a x) u)) ((m.a r) ((m.a x) u)) + …
    --> ⊢ 0 ≤ 0 + … + (∑ x ∈ S, inner ℝ ((m.a r) ((m.a x) u)) ((m.a r) ((m.a x) u)) + …) - … + ↑k * (↑k + 1) * inner ℝ u u
    push_cast at A; /-> A : 0 ≤ … - 2 * (↑k - 1) * … + (↑k - 1) * (↑k - 1 + 1) * inner ℝ ((m.a r) u) ((m.a r) u) -/ linarith
def gam (p q : ℕ) := ∑ s ∈ range 2, m.γ (2*p+s) (2*q+s)
def Gam (p q r t : ℕ) := ∑ s ∈ range 2, ∑ u ∈ range 2, m.Γ (2*p+s) (2*q+u) (2*r+s) (2*t+u)
lemma sum2 (M) (f : ℕ → ℝ) : ∑ p ∈ range (2*M), f p = ∑ p ∈ range M, (f (2*p+0)+f (2*p+1)) := by
  induction M with
  | zero => simp
  | succ n h => rw [mul_add, sum_range_succ, sum_range_succ, sum_range_succ, h]; simp [add_assoc]
lemma r2 {A} [AddCommMonoid A] (f : ℕ → A) : ∑ s ∈ range 2, f s = f 0+f 1 := by simp [sum_range_succ]
lemma dd (p q s) : δ (2*p+s) (2*q+s) = δ p q := by simp [δ]
lemma d01 (p q) : δ (2*p+0) (2*q+1) = 0 := if_neg (by omega)
lemma d10 (p q) : δ (2*p+1) (2*q+0) = 0 := if_neg (by omega)
lemma condN (M) : 0 ≤ ∑ p ∈ range M, ∑ q ∈ range M, Gam m p q p q - 26*∑ p ∈ range M, gam m p p+182 := by
  have := integ m (range (2*M)) 13 m.Ψ
  --> this : 0 ≤ ∑ p ∈ range (2 * M), ∑ q ∈ range (2 * M), inner ℝ ((m.a q) ((m.a p) m.Ψ)) ((m.a q) ((m.a p) m.Ψ)) - 2 * ↑13 * ∑ p ∈ range (2 * M), inner ℝ ((m.a p) m.Ψ) ((m.a p) m.Ψ) + ↑13 * (↑13 + 1) * inner ℝ m.Ψ m.Ψ
  simp only [sum2, Gam, gam, r2, Γ, γ, sum_add_distrib, m.normal] at this ⊢; push_cast at this; linarith
lemma Gam_swap (p q r s) : Gam m p q r s = Gam m q p s r := by
  unfold Gam; rw [sum_comm]; refine sum_congr rfl fun _ _ => sum_congr rfl fun _ _ => ?_
  --> x✝² : x✝³ ∈ range 2;  x✝ : x✝¹ ∈ range 2
  --> ⊢ m.Γ (2 * p + x✝¹) (2 * q + x✝³) (2 * r + x✝¹) (2 * s + x✝³) = m.Γ (2 * q + x✝³) (2 * p + x✝¹) (2 * s + x✝³) (2 * r + x✝¹)
  rw [m.Γ_swap_left, m.Γ_swap_right, neg_neg]
def EE (s t p q : ℕ) := m.c (2*q+t) (m.a (2*p+s) m.Ψ)
def E0 (p q : ℕ) := EE m 0 0 p q+EE m 1 1 p q
def E1 (p q : ℕ) := EE m 0 0 p q-EE m 1 1 p q
lemma E0E0 (p q r s) : inner ℝ (E0 m p q) (E0 m r s) = δ q s*gam m p r+Gam m p s q r := by
  simp only [E0, EE, inner_add_left, inner_add_right, m.G, dd, d01, d10, gam, Gam, r2, fun a b s t => m.Γ_swap_right a b (2*r+s) (2*q+t)]; ring
lemma E0P (p q) : inner ℝ (E0 m p q) m.Ψ = gam m p q := by
  simp only [E0, EE, inner_add_left, m.adjoint, gam, r2, γ]
lemma E1E1 (p q r s) : inner ℝ (E1 m p q) (E1 m r s)+2*inner ℝ (EE m 0 1 p q) (EE m 0 1 r s)+2*inner ℝ (EE m 1 0 p q) (EE m 1 0 r s) =
    3*δ q s*gam m p r-2*Gam m p s r q-Gam m p s q r := by
  simp only [E1, EE, inner_sub_left, inner_sub_right, m.G, dd, d01, d10, gam, Gam, r2, fun a b s t => m.Γ_swap_right a b (2*r+s) (2*q+t)]; ring
lemma condg (M) : psd M (gam m) := by
  unfold gam; simp only [r2]; /-> ⊢ psd M fun p q => m.γ (2 * p + 0) (2 * q + 0) + m.γ (2 * p + 1) (2 * q + 1) -/ exact psd_add (Fock.psd_inner _ _) (Fock.psd_inner _ _)
lemma gam_comm (p q) : gam m p q = gam m q p := sum_congr rfl fun _ _ => m.γ_comm ..
lemma Gam_comm (p q r s) : Gam m p q r s = Gam m r s p q := sum_congr rfl fun _ _ => sum_congr rfl fun _ _ => m.Γ_comm ..
variable (m : SpinOrbitals (·%2) (spinCount 14 7))
lemma outs (M) (v : ℕ → Fock) (k : ℝ) (h : ∀ j, m.total 0 (v j)+m.total 1 (v j) = k • v j) :
    psd M fun i j => k*inner ℝ (v i) (v j) - ∑ r ∈ range M, ∑ s ∈ range 2, inner ℝ (m.a (2*r+s) (v i)) (m.a (2*r+s) (v j)) := by
  have A (s) (hs : s < 2) := m.psd_outside s (I := (range M).image (2*·+s)) (by simp; omega) M v
  --> A : ∀ s < 2, psd M fun i j => inner ℝ (v i) ((m.total s) (v j)) - ∑ r ∈ image (fun x => 2 * x + s) (range M), inner ℝ ((m.a r) (v i)) ((m.a r) (v j))
  refine psd_congr (psd_add (A 0 (by simp)) (A 1 (by simp))) fun i _ j _ => ?_
  --> i : ℕ;  x✝¹ : i < M;  j : ℕ;  x✝ : j < M
  --> ⊢ inner ℝ (v i) ((m.total 0) (v j)) - ∑ r ∈ image (fun x => 2 * x + 0) (range M), inner ℝ ((m.a r) (v i)) ((m.a r) (v j)) + (inner ℝ (v i) ((m.total 1) (v j)) - ∑ r ∈ image (fun x => 2 * x + 1) (range M), inner ℝ ((m.a r) (v i)) ((m.a r) (v j))) = …
  rw [sum_image (by intro a _ b _; simp), sum_image (by intro a _ b _; simp), ← real_inner_smul_right, ← h, inner_add_right]
  --> ⊢ inner ℝ (v i) ((m.total 0) (v j)) - ∑ x ∈ range M, inner ℝ ((m.a (2 * x + 0)) (v i)) ((m.a (2 * x + 0)) (v j)) + (inner ℝ (v i) ((m.total 1) (v j)) - ∑ x ∈ range M, inner ℝ ((m.a (2 * x + 1)) (v i)) ((m.a (2 * x + 1)) (v j))) = inner ℝ (v i) ((m.total 0) (v j)) + inner ℝ (v i) ((m.total 1) (v j)) - …
  simp only [r2, sum_add_distrib]; /-> ⊢ … = … - (∑ x ∈ range M, inner ℝ ((m.a (2 * x + 0)) (v i)) ((m.a (2 * x + 0)) (v j)) + ∑ x ∈ range M, inner ℝ ((m.a (2 * x + 1)) (v i)) ((m.a (2 * x + 1)) (v j))) -/ ring
lemma condC (M) : psd M fun p q => 13*gam m p q - ∑ r ∈ range M, Gam m p r q r := by
  have A (s) (hs : s < 2) := outs m M (fun p => m.a (2*p+s) m.Ψ) 13 fun j => by
    --> s : ℕ;  hs : s < 2;  j : ℕ
    --> ⊢ (m.total 0) ((m.a (2 * j + s)) m.Ψ) + (m.total 1) ((m.a (2 * j + s)) m.Ψ) = 13 • (m.a (2 * j + s)) m.Ψ
    interval_cases s <;> simp [m.total_a, m.total_Ψ, spinCount, δ] <;> module
  --> A : ∀ s < 2, psd M fun i j => 13 * inner ℝ ((m.a (2 * i + s)) m.Ψ) ((m.a (2 * j + s)) m.Ψ) - ∑ r ∈ range M, ∑ s_1 ∈ range 2, inner ℝ ((m.a (2 * r + s_1)) ((m.a (2 * i + s)) m.Ψ)) ((m.a (2 * r + s_1)) ((m.a (2 * j + s)) m.Ψ))
  refine psd_congr (psd_add (A 0 (by simp)) (A 1 (by simp))) fun i _ j _ => ?_
  --> i : ℕ;  x✝¹ : i < M;  j : ℕ;  x✝ : j < M  ⊢ (long)
  simp only [gam, Gam, γ, Γ, r2, sum_add_distrib]; ring
lemma condK (M) : psd M fun p q => 2*δ p q*(14-∑ r ∈ range M, gam m r r) - (13*gam m p q - ∑ r ∈ range M, Gam m p r q r) := by
  have A (s) (hs : s < 2) := outs m M (fun p => m.c (2*p+s) m.Ψ) 15 fun j => by
    --> s : ℕ;  hs : s < 2;  j : ℕ
    --> ⊢ (m.total 0) ((m.c (2 * j + s)) m.Ψ) + (m.total 1) ((m.c (2 * j + s)) m.Ψ) = 15 • (m.c (2 * j + s)) m.Ψ
    interval_cases s <;> simp [m.total_c, m.total_Ψ, spinCount, δ] <;> module
  --> A : ∀ s < 2, psd M fun i j => 15 * inner ℝ ((m.c (2 * i + s)) m.Ψ) ((m.c (2 * j + s)) m.Ψ) - ∑ r ∈ range M, ∑ s_1 ∈ range 2, inner ℝ ((m.a (2 * r + s_1)) ((m.c (2 * i + s)) m.Ψ)) ((m.a (2 * r + s_1)) ((m.c (2 * j + s)) m.Ψ))
  have B (r p q) : inner ℝ (m.a r (m.c p m.Ψ)) (m.a r (m.c q m.Ψ)) = δ r p*(δ r q-m.γ r q)-δ r q*m.γ p r+(δ p q*m.γ r r-m.Γ p r q r) := by
    simp only [m.ac, inner_sub_left, inner_sub_right, real_inner_smul_left, real_inner_smul_right, m.G, m.normal]
    --> ⊢ δ r q * (δ r p * 1) - δ r q * inner ℝ ((m.c p) ((m.a r) m.Ψ)) m.Ψ - (δ r p * inner ℝ m.Ψ ((m.c q) ((m.a r) m.Ψ)) - (δ p q * m.γ r r - m.Γ r q r p)) = …
    rw [real_inner_comm (m.c q _) m.Ψ, m.adjoint, m.adjoint, m.Γ_swap_left, m.Γ_swap_right, m.Γ_comm, m.γ_comm p r]; unfold γ; /-> ⊢ δ r q * (δ r p * 1) - δ r q * inner ℝ ((m.a r) m.Ψ) ((m.a p) m.Ψ) - (δ r p * inner ℝ ((m.a r) m.Ψ) ((m.a q) m.Ψ) - (δ p q * inner ℝ ((m.a r) m.Ψ) ((m.a r) m.Ψ) - - -m.Γ p r q r)) = δ r p * (δ r q - inner ℝ ((m.a r) m.Ψ) ((m.a q) m.Ψ)) - δ r q * inner ℝ ((m.a r) m.Ψ) ((m.a p) m.Ψ) + (δ p q * inner ℝ ((m.a r) m.Ψ) ((m.a r) m.Ψ) - m.Γ p r q r) -/ ring
  refine psd_congr (psd_add (A 0 (by simp)) (A 1 (by simp))) fun i hi j hj => ?_
  --> i : ℕ;  hi : i < M;  j : ℕ;  hj : j < M  ⊢ (long)
  simp only [B, m.inner_c, m.normal, ← γ.eq_1, gam, Gam, r2, dd, d01, d10, sum_add_distrib, sum_sub_distrib, ← mul_sum, zero_mul, sum_const_zero]
  have D (i) (hi : i < M) (f : ℕ → ℝ) : ∑ r ∈ range M, δ r i*f r = f i := by simp [δ, hi]
  simp only [D i hi, D j hj, fun s => m.γ_comm (2*j+s) (2*i+s)]; ring
end HC
end
end

-- Module Lo
def Lo.Facts : Prop :=
  (∀ «g» : ℕ, «g» < (2 : ℕ) → (((0 : ℝ) ≤ (Numerics.«nu» «g»)) ∧ ((Numerics.psd (Numerics.«nM» «g») fun «p» «q» : ℕ => (Numerics.«Ck» «g» (2 : ℕ) «p» «q»)) ∧ ((Numerics.psd (Numerics.«nM» «g») fun «p» «q» : ℕ => (Numerics.«Ck» «g» (0 : ℕ) «p» «q»)) ∧ ((Numerics.psd (Numerics.«nM» «g») fun «p» «q» : ℕ => (Numerics.«Ck» «g» (1 : ℕ) «p» «q»)) ∧ (Numerics.psd (Numerics.«nM» «g») fun «p» «q» : ℕ => ((Numerics.«tl» * (Numerics.«hh» «g» «p» «q»)) - (Numerics.«OO» «g» «p» «q»)))))))) ∧
  True
section
noncomputable section
namespace HC
open QM Numerics Finset SpinOrbitals
def S4 (M : ℕ) (f : ℕ → ℕ → ℕ → ℕ → ℝ) := ∑ p ∈ range M, ∑ q ∈ range M, ∑ r ∈ range M, ∑ s ∈ range M, f p q r s
lemma s12 (M f) : S4 M f = S4 M fun p q r s => f q p r s := sum_comm
lemma s23 (M f) : S4 M f = S4 M fun p q r s => f p r q s := sum_congr rfl fun _ _ => sum_comm
lemma s34 (M f) : S4 M f = S4 M fun p q r s => f p q s r := sum_congr rfl fun _ _ => sum_congr rfl fun _ _ => sum_comm
lemma S4a (M f g) : S4 M (fun p q r s => f p q r s+g p q r s) = S4 M f+S4 M g := by simp only [S4, sum_add_distrib]
lemma S4s (M f g) : S4 M (fun p q r s => f p q r s-g p q r s) = S4 M f-S4 M g := by simp only [S4, sum_sub_distrib]
lemma S4m (M f) (c : ℝ) : S4 M (fun p q r s => c*f p q r s) = c*S4 M f := by simp only [S4, mul_sum]
lemma dual (F : Lo.Facts) {g} (hg : g < 2) (m : SpinOrbitals (·%2) (spinCount 14 7)) :
    0 ≤ S4 (nM g) (fun p q r s => XX g p q r s*Gam m p q r s)/2+tl*∑ p ∈ range (nM g), ∑ q ∈ range (nM g), hh g p q*gam m p q+cst g := by
  obtain ⟨n0, h, c, k, o⟩ := F.1 g hg
  --> n0 : 0 ≤ nu g;  h : psd (nM g) fun p q => Ck g 2 p q;  c : psd (nM g) fun p q => Ck g 0 p q
  --> k : psd (nM g) fun p q => Ck g 1 p q;  o : psd (nM g) fun p q => tl * hh g p q - OO g p q
  have H := psd_trace (B := fun p q => δ p q*2-gam m p q) h (psd_congr (psd_add (Fock.psd_inner _ fun p => m.c (2*p+0) m.Ψ) (Fock.psd_inner _ fun p => m.c (2*p+1) m.Ψ)) fun i _ j _ => by
    --> i : ℕ;  x✝¹ : i < nM g;  j : ℕ;  x✝ : j < nM g
    --> ⊢ inner ℝ ((m.c (2 * i + 0)) m.Ψ) ((m.c (2 * j + 0)) m.Ψ) + inner ℝ ((m.c (2 * i + 1)) m.Ψ) ((m.c (2 * j + 1)) m.Ψ) = δ i j * 2 - gam m i j
    rw [gam_comm]; simp only [m.inner_c, dd, m.normal, gam, r2, γ]; ring) fun i _ j _ => by rw [gam_comm, δ_comm]
  --> H : 0 ≤ ∑ i ∈ range (nM g), ∑ j ∈ range (nM g), Ck g 2 i j * (δ i j * 2 - gam m i j)
  have C := psd_trace c (condC m _) fun i _ j _ => by simp only [gam_comm m i, Gam_comm m i]
  --> C : 0 ≤ ∑ i ∈ range (nM g), ∑ j ∈ range (nM g), Ck g 0 i j * (13 * gam m i j - ∑ r ∈ range (nM g), Gam m i r j r)
  have K := psd_trace k (condK m _) fun i _ j _ => by simp only [gam_comm m i, Gam_comm m i, δ_comm i]
  --> K : 0 ≤ ∑ i ∈ range (nM g), ∑ j ∈ range (nM g), Ck g 1 i j * (2 * δ i j * (14 - ∑ r ∈ range (nM g), gam m r r) - (13 * gam m i j - ∑ r ∈ range (nM g), Gam m i r j r))
  have O := psd_trace o (condg m _) fun i _ j _ => gam_comm ..
  --> O : 0 ≤ ∑ i ∈ range (nM g), ∑ j ∈ range (nM g), (tl * hh g i j - OO g i j) * gam m i j
  have N := mul_nonneg n0 (condN m (nM g))
  --> N : 0 ≤ nu g * (∑ p ∈ range (nM g), ∑ q ∈ range (nM g), Gam m p q p q - 26 * ∑ p ∈ range (nM g), gam m p p + 182)
  have A := YGpos (insertNone (range (nM g) ×ˢ range (nM g))) (fun i => i.elim (nM g) (·.1)) (fun i => i.elim (nM g) (·.2)) (fun i => i.elim m.Ψ fun i => E0 m i.1 i.2) g 0
  --> A : 0 ≤ ∑ i ∈ insertNone (range (nM g) ×ˢ range (nM g)), ∑ j ∈ insertNone (range (nM g) ×ˢ range (nM g)), YG g 0 (i.elim (nM g) fun x => x.1) (i.elim (nM g) fun x => x.2) (j.elim (nM g) fun x => x.1) (j.elim (nM g) fun x => x.2) * inner ℝ (i.elim m.Ψ fun i => E0 m i.1 i.2) (j.elim m.Ψ fun i => E0 m i.1 i.2)
  simp only [sum_insertNone, Option.elim, sum_product, sum_add_distrib, m.normal, E0E0, real_inner_comm (E0 m _ _) m.Ψ, E0P] at A
  --> A : 0 ≤ YG g 0 (nM g) (nM g) (nM g) (nM g) * 1 + ∑ x ∈ range (nM g), ∑ x_1 ∈ range (nM g), YG g 0 x x_1 (nM g) (nM g) * gam m x x_1 + (∑ x ∈ range (nM g), ∑ x_1 ∈ range (nM g), YG g 0 (nM g) (nM g) x x_1 * gam m x x_1 + ∑ x ∈ range (nM g), ∑ x_1 ∈ range (nM g), ∑ x_2 ∈ range (nM g), ∑ x_3 ∈ range (nM g), YG g 0 x x_1 x_2 x_3 * (δ x_1 x_3 * gam m x x_2 + Gam m x x_3 x_1 x_2))
  have b (u : ℕ → ℕ → Fock) : 0 ≤ S4 (nM g) fun p q r s => YG g 1 p q r s*inner ℝ (u p q) (u r s) := by
    simpa only [sum_product, S4] using YGpos (range (nM g) ×ˢ range (nM g)) (·.1) (·.2) (fun i => u i.1 i.2) g 1
  have B : 0 ≤ S4 (nM g) fun p q r s => YG g 1 p q r s*(3*δ q s*gam m p r-2*Gam m p s r q-Gam m p s q r) := by
    simp only [← E1E1, mul_add, mul_left_comm _ (2:ℝ), S4a, S4m]; /-> ⊢ 0 ≤ ((S4 (nM g) fun p q r s => YG g 1 p q r s * inner ℝ (E1 m p q) (E1 m r s)) + 2 * S4 (nM g) fun p q r s => YG g 1 p q r s * inner ℝ (EE m 0 1 p q) (EE m 0 1 r s)) + 2 * S4 (nM g) fun p q r s => YG g 1 p q r s * inner ℝ (EE m 1 0 p q) (EE m 1 0 r s) -/ linarith [b (E1 m), b (EE m 0 1), b (EE m 1 0)]
  rw [← S4.eq_1 _ fun p q r s => YG g 0 p q r s*(δ q s*gam m p r+Gam m p s q r)] at A
  --> A : 0 ≤ … + (… + S4 (nM g) fun p q r s => YG g 0 p q r s * (δ q s * gam m p r + Gam m p s q r))
  have e1 (h) : S4 (nM g) (fun p q r s => YG g h p q r s*(δ q s*gam m p r)) = ∑ p ∈ range (nM g), ∑ r ∈ range (nM g), (∑ q ∈ range (nM g), YG g h p q r q)*gam m p r := by
    rw [s23]; /-> ⊢ (S4 (nM g) fun p q r s => YG g h p r q s * (δ r s * gam m p q)) = … -/ simp only [S4, δ, ite_mul, mul_ite, zero_mul, mul_zero, one_mul, sum_ite_eq, sum_ite_mem, inter_self, sum_mul]
  have e2 (h) : S4 (nM g) (fun p q r s => YG g h p q r s*Gam m p s q r) = S4 (nM g) fun p q r s => YG g h p r s q*Gam m p q r s := (s34 ..).trans (s23 ..)
  have e3 : S4 (nM g) (fun p q r s => YG g 1 p q r s*Gam m p s r q) = S4 (nM g) fun p q r s => YG g 1 p s r q*Gam m p q r s := (s34 ..).trans ((s23 ..).trans (s34 ..))
  have e4 (f : ℕ → ℕ → ℝ) : S4 (nM g) (fun p q r s => (if q = s then f p r else 0)*Gam m p q r s) = ∑ p ∈ range (nM g), ∑ r ∈ range (nM g), f p r*∑ q ∈ range (nM g), Gam m p q r q := by
    rw [s23]; /-> ⊢ (S4 (nM g) fun p q r s => (if r = s then f p q else 0) * Gam m p r q s) = … -/ simp only [S4, ite_mul, zero_mul, sum_ite_eq, sum_ite_mem, inter_self, mul_sum]
  have e5 : S4 (nM g) (fun p q r s => ZZ g q p s r*Gam m p q r s) = S4 (nM g) fun p q r s => ZZ g p q r s*Gam m p q r s := by
    rw [s12, s34]; congr 1; ext p q r s; /-> p q r s : ℕ  ⊢ ZZ g p q r s * Gam m q p s r = ZZ g p q r s * Gam m p q r s -/ rw [Gam_swap]
  simp only [XX, add_mul, S4a, e5]
  --> ⊢ 0 ≤ ((S4 (nM g) fun p q r s => ZZ g p q r s * Gam m p q r s) + S4 (nM g) fun p q r s => ZZ g p q r s * Gam m p q r s) / 2 + … + cst g
  simp only [ZZ, add_mul, sub_mul, mul_assoc, S4a, S4s, S4m, e4]
  simp only [mul_add, mul_sub, mul_assoc, mul_left_comm _ (2:ℝ), mul_left_comm _ (3:ℝ), S4a, S4s, S4m, e1, e2, e3] at A B
  --> A : 0 ≤ … + (… + (∑ p ∈ range (nM g), ∑ r ∈ range (nM g), (∑ q ∈ range (nM g), YG g 0 p q r q) * gam m p r + S4 (nM g) fun p q r s => YG g 0 p r s q * Gam m p q r s))
  --> B : 0 ≤ (3 * ∑ p ∈ range (nM g), ∑ r ∈ range (nM g), (∑ q ∈ range (nM g), YG g 1 p q r q) * gam m p r - 2 * S4 (nM g) fun p q r s => YG g 1 p s r q * Gam m p q r s) - S4 (nM g) fun p q r s => YG g 1 p r s q * Gam m p q r s
  --> ⊢ (long)
  simp only [OO, cst, trK, δ, add_mul, sub_mul, mul_assoc, mul_sub, mul_left_comm _ (13:ℝ), ite_mul, mul_ite, zero_mul, mul_zero, sum_add_distrib, sum_sub_distrib, sum_ite_eq, sum_ite_mem, inter_self, ← mul_sum, ← sum_mul] at C K O H ⊢
  --> C : 0 ≤ 13 * ∑ i ∈ range (nM g), ∑ i_1 ∈ range (nM g), Ck g 0 i i_1 * gam m i i_1 - ∑ x ∈ range (nM g), ∑ x_1 ∈ range (nM g), Ck g 0 x x_1 * ∑ r ∈ range (nM g), Gam m x r x_1 r
  --> K : 0 ≤ (∑ i ∈ range (nM g), Ck g 1 i i) * (2 * (1 * 14)) - (∑ i ∈ range (nM g), Ck g 1 i i) * (2 * (1 * ∑ r ∈ range (nM g), gam m r r)) - (13 * ∑ i ∈ range (nM g), ∑ i_1 ∈ range (nM g), Ck g 1 i i_1 * gam m i i_1 - ∑ x ∈ range (nM g), ∑ x_1 ∈ range (nM g), Ck g 1 x x_1 * ∑ r ∈ range (nM g), Gam m x r x_1 r)
  --> H : 0 ≤ (∑ i ∈ range (nM g), Ck g 2 i i) * (1 * 2) - ∑ x ∈ range (nM g), ∑ x_1 ∈ range (nM g), Ck g 2 x x_1 * gam m x x_1
  --> ⊢ (long)
  linarith
def ww (x : Config 2) : ℝ := 1/‖x 0-x 1‖-kv 5 0 (x 0-x 1)+0.001
lemma pairs (E : Er.Facts) (P : Pw.Facts) (B : Bl.Facts) {g} (hg : g < 2) {u : Config 2 → ℝ} (hu : Test u) :
    ∑ a : Fin (nM g) × Fin (nM g), ∑ b : Fin (nM g) × Fin (nM g), XX g a.1 a.2 b.1 b.2*((∫ y, orb g a.1 (y 0)*orb g a.2 (y 1)*u y)*∫ y, orb g b.1 (y 0)*orb g b.2 (y 1)*u y) ≤ ∫ y, ww y*u y^2 := by
  let f (a : Fin (nM g) × Fin (nM g)) (y : Config 2) := orb g a.1 (y 0)*orb g a.2 (y 1)
  have tf (a) : Rapid (f a) := (torb ..).rapid.pair (torb ..).rapid
  obtain ⟨c, h⟩ := good E B hg fun a => ∫ y, f a y*u y
  --> c : Fin (nM g) × Fin (nM g) → ℝ
  --> h : ∑ i, ∑ j, (∫ (y : Config 2), f i y * u y) * XX g ↑i.1 ↑i.2 ↑j.1 ↑j.2 * ∫ (y : Config 2), f j y * u y ≤ (2 * ∑ i, c i * ∫ (y : Config 2), f i y * u y) - ∑ i, ∑ j, c i * chem g ↑i.1 ↑j.1 ↑i.2 ↑j.2 * c j
  let U (y) := ∑ a, c a*f a y
  have tU : Rapid U := Rapid.sum _ fun a _ => (tf a).const_mul _
  have tW : Tempered fun y : Config 2 => kv g 0 (y 0-y 1) := by fun_prop
  have A : ∫ y, U y*u y = ∑ a, c a*∫ y, f a y*u y := by
    simp only [U, sum_mul, mul_assoc, ← integral_const_mul]; /-> ⊢ ∫ (y : Config 2), ∑ x, c x * (f x y * u y) = ∑ x, ∫ (a : Config 2), c x * (f x a * u a) -/ exact integral_finsetSum _ fun a _ => by have := tf a; /-> a : Fin (nM g) × Fin (nM g);  x✝ : a ∈ univ;  this : Rapid (f a)  ⊢ Integrable (fun y => c a * (f a y * u y)) volume -/ fun_prop
  have I (a b) : Integrable fun y => f a y*(f b y*kv g 0 (y 0-y 1)) := by clear_value U; clear h A; clear_value f; fun_prop
  have C : ∫ y, U y*(U y*kv g 0 (y 0-y 1)) = ∑ a, ∑ b, c a*chem g a.1 b.1 a.2 b.2*c b := by
    simp only [U, sum_mul _ _ (kv _ _ _), mul_assoc (c _) (f _ _)]
    --> ⊢ ∫ (y : Config 2), (∑ a, c a * f a y) * ∑ x, c x * (f x y * kv g 0 (y 0 - y 1)) = …
    rw [integral_sum_mul_sum _ _ _ _ fun a _ b _ => I a b]
    --> ⊢ ∑ i, ∑ j, (c i * ∫ (x : Config 2), f i x * (f j x * kv g 0 (x 0 - x 1))) * c j = …
    refine sum_congr rfl fun a _ => sum_congr rfl fun b _ => ?_
    --> a : Fin (nM g) × Fin (nM g);  x✝¹ : a ∈ univ;  b : Fin (nM g) × Fin (nM g);  x✝ : b ∈ univ
    --> ⊢ (c a * ∫ (x : Config 2), f a x * (f b x * kv g 0 (x 0 - x 1))) * c b = c a * chem g ↑a.1 ↑b.1 ↑a.2 ↑b.2 * c b
    rw [(chem_eq E (by omega) a.1.2 b.1.2 a.2.2 b.2.2).1, (integral_two_particles (I a b)).1, II]
    --> ⊢ (c a * ∫ (y : Space) (z : Space), f a ![y, z] * (f b ![y, z] * kv g 0 (![y, z] 0 - ![y, z] 1))) * c b = (c a * ∫ (x : Space) (y : Space), (orb g ↑a.1 * orb g ↑b.1) x * (orb g ↑a.2 * orb g ↑b.2) y * kv g 0 (x - y)) * c b
    congr 3; ext x; congr 1; ext y; simp [f]; /-> x y : Space  ⊢ orb g (↑a.1) x * orb g (↑a.2) y * (orb g (↑b.1) x * orb g (↑b.2) y * kv g 0 (x - y)) = orb g (↑a.1) x * orb g (↑b.1) x * (orb g (↑a.2) y * orb g (↑b.2) y) * kv g 0 (x - y) -/ ring
  rw [← A, ← C] at h
  --> h : … ≤ (2 * ∫ (y : Config 2), U y * u y) - ∫ (y : Config 2), U y * (U y * kv g 0 (y 0 - y 1))
  refine le_trans (le_of_eq (sum_congr rfl fun _ _ => sum_congr rfl fun _ _ => by ring)) (h.trans ?_)
  --> ⊢ (2 * ∫ (y : Config 2), U y * u y) - ∫ (y : Config 2), U y * (U y * kv g 0 (y 0 - y 1)) ≤ ∫ (y : Config 2), ww y * u y ^ 2
  clear_value U
  rw [← integral_const_mul, ← integral_sub (by fun_prop) (by fun_prop)]
  --> ⊢ ∫ (a : Config 2), 2 * (U a * u a) - U a * (U a * kv g 0 (a 0 - a 1)) ≤ ∫ (y : Config 2), ww y * u y ^ 2
  refine integral_mono_ae (by fun_prop) (by unfold ww; fun_prop) ?_
  --> ⊢ (fun a => 2 * (U a * u a) - U a * (U a * kv g 0 (a 0 - a 1))) ≤ᵐ[volume] fun y => ww y * u y ^ 2
  filter_upwards [ae_distinct] with y hy
  --> y : Config 2;  hy : ∀ (i j : Fin 2), i ≠ j → y i ≠ y j
  --> ⊢ 2 * (U y * u y) - U y * (U y * kv g 0 (y 0 - y 1)) ≤ ww y * u y ^ 2
  obtain ⟨a, b⟩ := pw4 P hg (norm_pos_iff.2 (sub_ne_zero.2 (hy 0 1 (by simp))))
  --> a : 0 < kf g ‖y 0 - y 1‖;  b : 1 ≤ kf g ‖y 0 - y 1‖ * (1 / ‖y 0 - y 1‖ - kf 5 ‖y 0 - y 1‖ + 1e-3)
  simp only [ww, kv0]; refine le_of_mul_le_mul_left ?_ a
  --> ⊢ kf g ‖y 0 - y 1‖ * (2 * (U y * u y) - U y * (U y * kf g ‖y 0 - y 1‖)) ≤ kf g ‖y 0 - y 1‖ * ((1 / ‖y 0 - y 1‖ - kf 5 ‖y 0 - y 1‖ + 1e-3) * u y ^ 2)
  linarith [sq_nonneg (kf g ‖y 0-y 1‖*U y-u y), mul_le_mul_of_nonneg_right b (sq_nonneg (u y))]
lemma lower (G : Ga.Facts) (E : Er.Facts) (R : Ra.Facts) (O : On.Facts) (P : Pw.Facts) (B : Bl.Facts) (F : Lo.Facts) {g} (hg : g < 2) :
    low g ≤ (molecule 14 7 (geo g)).groundEnergy := by
  refine (regular_molecule ..).le_groundEnergy_iff_states.2 fun ψ ⟨a, b, (hP : Pauli 7 ψ), n⟩ => ?_
  --> ψ : (Fin 14 → Space) → ℝ;  x✝ : (molecule 14 7 (geo g)).IsState ψ;  a : ContDiff ℝ (↑⊤) ψ
  --> b : HasCompactSupport ψ;  hP : Pauli 7 ψ;  n : ∫ (x : Fin 14 → Space), ψ x ^ 2 = 1
  --> ⊢ low g ≤ (molecule 14 7 (geo g)).energy ψ
  have hψ : Test ψ := ⟨a, b⟩
  clear a b
  obtain ⟨m, m1, m2⟩ := exists_spinOrbitals (n := 2*nM g) (f := fun p => orb g (p/2)) (·%2) (by simp) hP (by fun_prop) n (fun _ _ => (torb ..).rapid)
    (psd_congr (A := fun _ _ => 0) (by simp [psd]) fun p hp q hq => by
      --> p : ℕ;  hp : p < 2 * nM g;  q : ℕ;  hq : q < 2 * nM g
      --> ⊢ 0 = δ p q - δ (p % 2) (q % 2) * ∫ (y : Space), orb g (p / 2) y * orb g (q / 2) y
      rw [(orbs G E (by omega)).overlap _ (by omega) _ (by omega)]; unfold δ; /-> ⊢ 0 = (if p = q then 1 else 0) - (if p % 2 = q % 2 then 1 else 0) * if p / 2 = q / 2 then 1 else 0 -/ split_ifs <;> first | omega | simp)
  --> m : SpinOrbitals (fun x => x % 2) (spinCount 14 7)
  --> m1 : ∀ p < 2 * nM g, ∀ q < 2 * nM g, p % 2 = q % 2 → m.γ p q = spinRdm₁ 7 ψ (p % 2) (orb g (p / 2)) (orb g (q / 2))
  --> m2 : ∀ p < 2 * nM g, ∀ q < 2 * nM g, ∀ r < 2 * nM g, ∀ s < 2 * nM g, p % 2 = r % 2 → q % 2 = s % 2 → m.Γ p q r s = spinRdm₂ 7 ψ (p % 2) (q % 2) (orb g (p / 2)) (orb g (q / 2)) (orb g (r / 2)) (orb g (s / 2))
  have D := dual F hg m
  --> D : 0 ≤ (S4 (nM g) fun p q r s => XX g p q r s * Gam m p q r s) / 2 + tl * ∑ p ∈ range (nM g), ∑ q ∈ range (nM g), hh g p q * gam m p q + cst g
  have d {s} (hs : s < 2) (p : ℕ) : (2*p+s)/2 = p ∧ (2*p+s)%2 = s := by omega
  have L (s) := lift_spin (up := 7) (t := range (nM g)) (M := fun p q => -hh g p q) (f := orb g) (v := VT g) (e := -dlt) s (by simp) hψ (by fun_prop) (fun _ _ => (torb ..).rapid) fun u hu => by
    --> s : ℕ;  u : Space → ℝ;  hu : Test u
    --> ⊢ -dlt * ∫ (y : Space), u y ^ 2 ≤ form₁ (VT g) u u + ∑ a ∈ range (nM g), ∑ b ∈ range (nM g), -hh g a b * ((∫ (y : Space), orb g a y * u y) * ∫ (y : Space), orb g b y * u y)
    have := onebody G E R O hg hu.trial
    --> this : (quad (nM g) (hh g) fun p => ip (orb g p) u) ≤ form₁ (VT g) u u + dlt * ip u u
    simp only [quad, ip, mul_comm _ (hh _ _ _), mul_assoc] at this
    --> this : ∑ x ∈ range (nM g), ∑ j ∈ range (nM g), hh g x j * ((∫ (x_1 : Space), orb g x x_1 * u x_1) * ∫ (x : Space), orb g j x * u x) ≤ form₁ (VT g) u u + dlt * ∫ (x : Space), u x * u x
    simp only [neg_mul, sum_neg_distrib, sq]; /-> ⊢ -(dlt * ∫ (y : Space), u y * u y) ≤ form₁ (VT g) u u + -∑ x ∈ range (nM g), ∑ x_1 ∈ range (nM g), hh g x x_1 * ((∫ (y : Space), orb g x y * u y) * ∫ (y : Space), orb g x_1 y * u y) -/ linarith
  --> L : ∀ (s : ℕ), (↑(spinCount 14 7 s) * -dlt * ∫ (x : Config 14), ψ x ^ 2) - ∑ a ∈ range (nM g), ∑ b ∈ range (nM g), -hh g a b * spinRdm₁ 7 ψ s (orb g a) (orb g b) ≤ ∑ i with spin 7 i = s, ((∫ (x : Config 14), gradSqOf i ψ x) / 2 + ∫ (x : Config 14), VT g (x i) * ψ x ^ 2)
  have L1 := add_spins (L 0) (L 1)
  --> L1 : (↑(spinCount 14 7 0) * -dlt * ∫ (x : Config 14), ψ x ^ 2) - ∑ a ∈ range (nM g), ∑ b ∈ range (nM g), -hh g a b * spinRdm₁ 7 ψ 0 (orb g a) (orb g b) + ((↑(spinCount 14 7 1) * -dlt * ∫ (x : Config 14), ψ x ^ 2) - ∑ a ∈ range (nM g), ∑ b ∈ range (nM g), -hh g a b * spinRdm₁ 7 ψ 1 (orb g a) (orb g b)) ≤ ∑ i, ((∫ (x : Config 14), gradSqOf i ψ x) / 2 + ∫ (x : Config 14), VT g (x i) * ψ x ^ 2)
  have g1 : ∑ p ∈ range (nM g), ∑ q ∈ range (nM g), hh g p q*gam m p q = ∑ p ∈ range (nM g), ∑ q ∈ range (nM g), hh g p q*∑ s ∈ range 2, spinRdm₁ 7 ψ s (orb g p) (orb g q) := by
    refine sum_congr rfl fun p hp => sum_congr rfl fun q hq => congrArg _ (sum_congr rfl fun s hs => ?_)
    --> p : ℕ;  hp : p ∈ range (nM g);  q : ℕ;  hq : q ∈ range (nM g);  s : ℕ;  hs : s ∈ range 2
    --> ⊢ m.γ (2 * p + s) (2 * q + s) = spinRdm₁ 7 ψ s (orb g p) (orb g q)
    rw [mem_range] at hp hq hs; rw [m1 _ (by omega) _ (by omega) (by simp)]; /-> hp : p < nM g;  hq : q < nM g;  hs : s < 2  ⊢ spinRdm₁ 7 ψ ((2 * p + s) % 2) (orb g ((2 * p + s) / 2)) (orb g ((2 * q + s) / 2)) = spinRdm₁ 7 ψ s (orb g p) (orb g q) -/ simp only [d hs]
  simp only [r2, mul_add, sum_add_distrib] at g1
  --> g1 : … = ∑ x ∈ range (nM g), ∑ x_1 ∈ range (nM g), hh g x x_1 * spinRdm₁ 7 ψ 0 (orb g x) (orb g x_1) + ∑ x ∈ range (nM g), ∑ x_1 ∈ range (nM g), hh g x x_1 * spinRdm₁ 7 ψ 1 (orb g x) (orb g x_1)
  simp only [n, show spinCount 14 7 0 = 7 from rfl, show spinCount 14 7 1 = 7 from rfl, neg_mul, sum_neg_distrib, sum_add_distrib, ← sum_div] at L1
  --> L1 : ↑7 * -dlt * 1 - -∑ x ∈ range (nM g), ∑ x_1 ∈ range (nM g), hh g x x_1 * spinRdm₁ 7 ψ 0 (orb g x) (orb g x_1) + (↑7 * -dlt * 1 - -∑ x ∈ range (nM g), ∑ x_1 ∈ range (nM g), hh g x x_1 * spinRdm₁ 7 ψ 1 (orb g x) (orb g x_1)) ≤ (∑ i, ∫ (x : Config 14), gradSqOf i ψ x) / 2 + ∑ x, ∫ (x_1 : Config 14), VT g (x_1 x) * ψ x_1 ^ 2
  let W (i j : Fin 14) (x : Config 14) := 1/‖x i-x j‖-kv 5 0 (x i-x j)+0.001
  have wW (i j) : Weight (W i j) := by simp only [W]; /-> ⊢ Weight fun x => 1 / ‖x i - x j‖ - kv 5 0 (x i - x j) + 1e-3 -/ fun_prop
  have L2 : S4 (nM g) (fun p q r s => XX g p q r s*Gam m p q r s) ≤ ∑ i, ∑ j ∈ Iio i, ((∫ x, W i j x*ψ x^2)+∫ x, W j i x*ψ x^2) := by
    rw [sum_pairs_by_spin 7 fun i j => ∫ x, W i j x*ψ x^2]
    --> ⊢ … ≤ ∑ s ∈ range 2, ∑ t ∈ range 2, ∑ i with spin 7 i = s, ∑ j with spin 7 j = t ∧ j ≠ i, ∫ (x : Config 14), W i j x * ψ x ^ 2
    simp only [S4, Gam, mul_sum, sum_comm (s := range (nM g)) (t := range 2)]
    --> ⊢ ∑ x ∈ range 2, ∑ y ∈ range 2, ∑ x_1 ∈ range (nM g), ∑ x_2 ∈ range (nM g), ∑ x_3 ∈ range (nM g), ∑ x_4 ∈ range (nM g), XX g x_1 x_2 x_3 x_4 * m.Γ (2 * x_1 + x) (2 * x_2 + y) (2 * x_3 + x) (2 * x_4 + y) ≤ …
    refine sum_le_sum fun s hs => sum_le_sum fun t ht => le_trans (le_of_eq ?_) (lift_pairs (I := univ) (M := fun a b : Fin (nM g) × Fin (nM g) => XX g a.1 a.2 b.1 b.2) (f := fun a => orb g a.1) (g := fun a => orb g a.2) (w := ww) s t hP hψ (by unfold ww; /-> s : ℕ;  hs : s ∈ range 2;  t : ℕ;  ht : t ∈ range 2  ⊢ Weight fun x => 1 / ‖x 0 - x 1‖ - kv 5 0 (x 0 - x 1) + 1e-3 -/ fun_prop)
      (fun _ _ => ⟨(torb ..).rapid, (torb ..).rapid⟩) fun u hu _ => pairs E P B hg hu)
    --> s : ℕ;  hs : s ∈ range 2;  t : ℕ;  ht : t ∈ range 2
    --> ⊢ ∑ x ∈ range (nM g), ∑ x_1 ∈ range (nM g), ∑ x_2 ∈ range (nM g), ∑ x_3 ∈ range (nM g), XX g x x_1 x_2 x_3 * m.Γ (2 * x + s) (2 * x_1 + t) (2 * x_2 + s) (2 * x_3 + t) = ∑ a, ∑ b, XX g ↑a.1 ↑a.2 ↑b.1 ↑b.2 * spinRdm₂ 7 ψ s t (orb g ↑a.1) (orb g ↑a.2) (orb g ↑b.1) (orb g ↑b.2)
    rw [mem_range] at hs ht
    --> hs : s < 2;  ht : t < 2
    simp only [Fintype.sum_prod_type, sum_range]; iterate 4 refine sum_congr rfl fun _ _ => ?_
    --> x✝⁷ : Fin (nM g);  x✝⁶ : x✝⁷ ∈ univ;  x✝⁵ : Fin (nM g);  x✝⁴ : x✝⁵ ∈ univ;  x✝³ : Fin (nM g)
    --> x✝² : x✝³ ∈ univ;  x✝¹ : Fin (nM g);  x✝ : x✝¹ ∈ univ
    --> ⊢ XX g ↑x✝⁷ ↑x✝⁵ ↑x✝³ ↑x✝¹ * m.Γ (2 * ↑x✝⁷ + s) (2 * ↑x✝⁵ + t) (2 * ↑x✝³ + s) (2 * ↑x✝¹ + t) = XX g ↑x✝⁷ ↑x✝⁵ ↑x✝³ ↑x✝¹ * spinRdm₂ 7 ψ s t (orb g ↑x✝⁷) (orb g ↑x✝⁵) (orb g ↑x✝³) (orb g ↑x✝¹)
    rw [m2 _ (by omega) _ (by omega) _ (by omega) _ (by omega) (by simp) (by simp)]; /-> ⊢ XX g ↑x✝⁷ ↑x✝⁵ ↑x✝³ ↑x✝¹ * spinRdm₂ 7 ψ ((2 * ↑x✝⁷ + s) % 2) ((2 * ↑x✝⁵ + t) % 2) (orb g ((2 * ↑x✝⁷ + s) / 2)) (orb g ((2 * ↑x✝⁵ + t) / 2)) (orb g ((2 * ↑x✝³ + s) / 2)) (orb g ((2 * ↑x✝¹ + t) / 2)) = … -/ simp only [d hs, d ht]
  have sy (i j) : (∫ x, W i j x*ψ x^2)+∫ x, W j i x*ψ x^2 = 2*∫ x, W i j x*ψ x^2 := by
    simp only [W, kv0, fun x : Config 14 => norm_sub_rev (x j) (x i)]; /-> ⊢ (∫ (x : Config 14), (1 / ‖x i - x j‖ - kf 5 ‖x i - x j‖ + 1e-3) * ψ x ^ 2) + ∫ (x : Config 14), (1 / ‖x i - x j‖ - kf 5 ‖x i - x j‖ + 1e-3) * ψ x ^ 2 = 2 * ∫ (x : Config 14), (1 / ‖x i - x j‖ - kf 5 ‖x i - x j‖ + 1e-3) * ψ x ^ 2 -/ ring
  simp only [sy, ← mul_sum] at L2
  --> L2 : … ≤ 2 * ∑ i, ∑ i_1 < i, ∫ (x : Config 14), W i i_1 x * ψ x ^ 2
  have wV := (regular_molecule 14 7 (geo g)).weight
  --> wV : Weight (molecule 14 7 (geo g)).potential
  have pt : ∀ᵐ x : Config 14, (enuc g-ons g-0.091+14*eo)+∑ i, ∑ j ∈ Iio i, W i j x+∑ i, tl*VT g (x i) ≤ (molecule 14 7 (geo g)).potential x+∑ i, ∑ c ∈ range 3, (0.0000002*zc c)*(1/‖x i-ax (zp g c)‖^2) := by
    filter_upwards [ae_all_iff.2 fun i : Fin 14 => ae_all_iff.2 fun c => ae_particle (volume.ae_ne (ax (zp g c))) i] with x hx
    --> x : Config 14;  hx : ∀ (i : Fin 14) (i_1 : ℕ), x i ≠ ax (zp g i_1)
    have A (i) : eo+tl*VT g (x i) ≤ ∑ c ∈ range 3, (0.0000002*zc c)*(1/‖x i-ax (zp g c)‖^2)-∑ c ∈ range 3, zc c*(1/‖x i-ax (zp g c)‖)+∑ c ∈ range 3, zc c*UU ‖x i-ax (zp g c)‖ := by
      have h (c) := pw3 P (norm_pos_iff.2 (sub_ne_zero.2 (hx i c)))
      --> h : ∀ (c : ℕ), eo + tl * kf 4 ‖x i - ax (zp g c)‖ ≤ 14 * (2e-7 * (1 / ‖x i - ax (zp g c)‖ ^ 2) - 1 / ‖x i - ax (zp g c)‖ + UU ‖x i - ax (zp g c)‖)
      simp only [one_div] at h
      --> h : ∀ (c : ℕ), eo + tl * kf 4 ‖x i - ax (zp g c)‖ ≤ 14 * (2e-7 * (‖x i - ax (zp g c)‖ ^ 2)⁻¹ - ‖x i - ax (zp g c)‖⁻¹ + UU ‖x i - ax (zp g c)‖)
      simp [VT, sum_range_succ, th, zc, kv_eq]; /-> ⊢ eo + tl * (7 / 14 * kf 4 ‖x i - ax (zp g 0)‖ + 6 / 14 * kf 4 ‖x i - ax (zp g 1)‖ + 14⁻¹ * kf 4 ‖x i - ax (zp g 2)‖) ≤ 2e-7 * 7 * (‖x i - ax (zp g 0)‖ ^ 2)⁻¹ + 2e-7 * 6 * (‖x i - ax (zp g 1)‖ ^ 2)⁻¹ + 2e-7 * (‖x i - ax (zp g 2)‖ ^ 2)⁻¹ - (7 * ‖x i - ax (zp g 0)‖⁻¹ + 6 * ‖x i - ax (zp g 1)‖⁻¹ + ‖x i - ax (zp g 2)‖⁻¹) + (7 * UU ‖x i - ax (zp g 0)‖ + 6 * UU ‖x i - ax (zp g 1)‖ + UU ‖x i - ax (zp g 2)‖) -/ linarith [h 0, h 1, h 2]
    have := sum_le_sum (s := univ) fun i _ => A i
    --> this : ∑ i, (eo + tl * VT g (x i)) ≤ ∑ i, (∑ c ∈ range 3, 2e-7 * zc c * (1 / ‖x i - ax (zp g c)‖ ^ 2) - ∑ c ∈ range 3, zc c * (1 / ‖x i - ax (zp g c)‖) + ∑ c ∈ range 3, zc c * UU ‖x i - ax (zp g c)‖)
    have c : ∑ i : Fin 14, ∑ j ∈ Iio i, (0.001:ℝ) = 0.091 := by simp [Fin.sum_univ_succ]; norm_num
    simp only [pot_eq, W, kv0, sum_add_distrib, sum_sub_distrib, c] at this ⊢
    --> this : ∑ x, eo + ∑ x_1, tl * VT g (x x_1) ≤ ∑ x_1, ∑ c ∈ range 3, 2e-7 * zc c * (1 / ‖x x_1 - ax (zp g c)‖ ^ 2) - ∑ x_1, ∑ c ∈ range 3, zc c * (1 / ‖x x_1 - ax (zp g c)‖) + ∑ x_1, ∑ c ∈ range 3, zc c * UU ‖x x_1 - ax (zp g c)‖
    --> ⊢ enuc g - ons g - 91e-3 + 14 * eo + (∑ x_1, ∑ x_2 < x_1, 1 / ‖x x_1 - x x_2‖ - ∑ x_1, ∑ x_2 < x_1, kf 5 ‖x x_1 - x x_2‖ + 91e-3) + ∑ i, tl * VT g (x i) ≤ enuc g + ∑ i, ∑ j < i, 1 / ‖x i - x j‖ - ∑ i, ∑ c ∈ range 3, zc c * (1 / ‖x i - ax (zp g c)‖) + …
    rw [sum_const, card_fin, nsmul_eq_mul] at this; push_cast at this; /-> this : 14 * eo + ∑ x_1, tl * VT g (x x_1) ≤ … -/ linarith [onsa P g x]
  clear_value W
  generalize hS : molecule 14 7 (geo g) = S at *
  --> S : Particles 14;  hS : molecule 14 7 (geo g) = S;  x✝ : S.IsState ψ;  wV : Weight S.potential
  --> pt : ∀ᵐ (x : Config 14), … ≤ S.potential x + …  ⊢ low g ≤ S.energy ψ
  have ms (i) : S.mass i = 1 := hS ▸ rfl
  generalize hc : enuc g-ons g-0.091+14*eo = c at pt
  --> c : ℝ;  hc : enuc g - ons g - 91e-3 + 14 * eo = c
  --> pt : ∀ᵐ (x : Config 14), c + ∑ i, ∑ j < i, W i j x + ∑ i, tl * VT g (x i) ≤ …
  have I := integral_mono_ae (by fun_prop) (by fun_prop) (pt.mono fun x h => mul_le_mul_of_nonneg_right h (sq_nonneg (ψ x)))
  --> I : ∫ (x : Config 14), (c + ∑ i, ∑ j < i, W i j x + ∑ i, tl * VT g (x i)) * ψ x ^ 2 ≤ ∫ (x : Config 14), (S.potential x + ∑ i, ∑ c ∈ range 3, 2e-7 * zc c * (1 / ‖x i - ax (zp g c)‖ ^ 2)) * ψ x ^ 2
  simp only [add_mul, sum_mul, mul_assoc] at I
  --> I : ∫ (x : Config 14), c * ψ x ^ 2 + ∑ x_1, ∑ i < x_1, W x_1 i x * ψ x ^ 2 + ∑ x_1, tl * (VT g (x x_1) * ψ x ^ 2) ≤ ∫ (x : Config 14), S.potential x * ψ x ^ 2 + ∑ x_1, ∑ x_2 ∈ range 3, 2e-7 * (zc x_2 * (1 / ‖x x_1 - ax (zp g x_2)‖ ^ 2 * ψ x ^ 2))
  simp (disch := fun_prop) only [integral_add, integral_finsetSum, integral_const_mul] at I
  --> I : ((c * ∫ (a : Config 14), ψ a ^ 2) + ∑ x, ∑ i < x, ∫ (a : Config 14), W x i a * ψ a ^ 2) + ∑ x, tl * ∫ (a : Config 14), VT g (a x) * ψ a ^ 2 ≤ (∫ (a : Config 14), S.potential a * ψ a ^ 2) + ∑ x, ∑ x_1 ∈ range 3, 2e-7 * (zc x_1 * ∫ (a : Config 14), 1 / ‖a x - ax (zp g x_1)‖ ^ 2 * ψ a ^ 2)
  have H : ∑ i, ∑ c ∈ range 3, zc c*∫ x : Config 14, 1/‖x i-ax (zp g c)‖^2*ψ x^2 ≤ ∑ i, 56*∫ x, gradSqOf i ψ x := sum_le_sum fun i _ => by
    --> i : Fin 14;  x✝ : i ∈ univ
    --> ⊢ ∑ c ∈ range 3, zc c * ∫ (x : Config 14), 1 / ‖x i - ax (zp g c)‖ ^ 2 * ψ x ^ 2 ≤ 56 * ∫ (x : Config 14), gradSqOf i ψ x
    refine (sum_le_sum fun c _ => mul_le_mul_of_nonneg_left (hardy_nucleus hψ i _) (by unfold zc; positivity)).trans_eq ?_
    --> ⊢ ∑ i_1 ∈ range 3, zc i_1 * (4 * ∫ (x : Config 14), gradSqOf i ψ x) = 56 * ∫ (x : Config 14), gradSqOf i ψ x
    simp [sum_range_succ, zc]; /-> ⊢ 7 * … + 6 * (4 * ∫ (x : Config 14), gradSqOf i ψ x) + 4 * ∫ (x : Config 14), gradSqOf i ψ x = … -/ ring
  rw [energy_eq wV hψ.trial, low]; simp only [← mul_sum, ms, ← sum_div, n, tl] at H I D ⊢
  --> D : 0 ≤ … + (1 - 112 * 2e-7) * … + cst g;  H : … ≤ 56 * ∑ i, ∫ (x : Config 14), gradSqOf i ψ x
  --> I : (c * 1 + …) + (1 - 112 * 2e-7) * ∑ i, ∫ (a : Config 14), VT g (a i) * ψ a ^ 2 ≤ … + 2e-7 * ∑ i, ∑ i_1 ∈ range 3, zc i_1 * ∫ (a : Config 14), 1 / ‖a i - ax (zp g i_1)‖ ^ 2 * ψ a ^ 2
  --> ⊢ enuc g - ons g - 91e-3 + 14 * (eo - (1 - 112 * 2e-7) * dlt) - cst g ≤ (∑ i, ∫ (x : Config 14), gradSqOf i ψ x) / (2 * 1) + ∫ (x : Fin 14 → Space), S.potential x * ψ x ^ 2
  push_cast at L1; /-> L1 : 7 * -dlt * 1 - … + (7 * -dlt * 1 - …) ≤ … -/ linarith
end HC
end
end

-- Module Ci
section
noncomputable section
namespace HC.C
open QM QM.CI Finset
def bb (p : ℕ) : Module.End ℝ CI.Vec := if p < 14 then cre p else ann p
def bd (p : ℕ) : Module.End ℝ CI.Vec := if p < 14 then ann p else cre p
def Φ : CI.Vec := basis (range 14)
def dl (p q : ℕ) : ℝ := if p = q then 1 else 0
lemma bΦ (p) : bb p Φ = 0 := by unfold bb Φ; /-> ⊢ (if p < 14 then cre p else ann p) (basis (range 14)) = 0 -/ split_ifs with h <;> simp [ann_basis, cre_basis, h]
lemma bbd (p q v) : bb p (bd q v) = dl p q • v-bd q (bb p v) := by
  unfold bb bd dl; by_cases a : p < 14 <;> by_cases b : q < 14 <;> simp only [a, b, if_true, if_false]
  --> a : p < 14;  b : q < 14  ⊢ (cre p) ((ann q) v) = (if p = q then 1 else 0) • v - (ann q) ((cre p) v)
  · simp [ann_cre, eq_comm]
  --> a : p < 14;  b : ¬q < 14  ⊢ (cre p) ((cre q) v) = (if p = q then 1 else 0) • v - (cre q) ((cre p) v)
  · rw [if_neg (by omega), cre_cre]; /-> ⊢ -(cre q) ((cre p) v) = 0 • v - (cre q) ((cre p) v) -/ simp
  --> a : ¬p < 14;  b : q < 14  ⊢ (ann p) ((ann q) v) = (if p = q then 1 else 0) • v - (ann q) ((ann p) v)
  · rw [if_neg (by omega), ann_ann]; /-> ⊢ -(ann q) ((ann p) v) = 0 • v - (ann q) ((ann p) v) -/ simp
  --> a : ¬p < 14;  b : ¬q < 14  ⊢ (ann p) ((cre q) v) = (if p = q then 1 else 0) • v - (cre q) ((ann p) v)
  · simp [ann_cre]
variable {M : ℕ}
lemma adj {p} (h : p < M) (u v) : dot M (bd p u) v = dot M u (bb p v) := by
  unfold bb bd; split_ifs
  --> h✝ : p < 14  ⊢ ((dot M) ((ann p) u)) v = ((dot M) u) ((cre p) v)
  · rw [dot_comm, ← dot_cre h, dot_comm]
  --> h✝ : ¬p < 14  ⊢ ((dot M) ((cre p) u)) v = ((dot M) u) ((ann p) v)
  · exact dot_cre h ..
lemma adj' {p} (h : p < M) (u v) : dot M u (bd p v) = dot M (bb p u) v := by rw [dot_comm, adj h, dot_comm]
def Ex (M : ℕ) (u : ℕ → CI.Vec) := ∑ p ∈ range M, bd p (u p)
lemma bEx {p} (h : p < M) (u w : ℕ → CI.Vec) (e : ∀ q < M, bb p (u q) = -w q) : bb p (Ex M u) = u p+Ex M w := by
  simp only [Ex, map_sum, bbd, sum_sub_distrib]
  --> ⊢ ∑ x ∈ range M, dl p x • u x - ∑ x ∈ range M, (bd x) ((bb p) (u x)) = u p + ∑ p ∈ range M, (bd p) (w p)
  rw [sum_congr rfl (g := fun q => -bd q (w q)) (f := fun q => bd q (bb p (u q))) fun q hq => by rw [e q (mem_range.1 hq), map_neg]]
  --> ⊢ ∑ x ∈ range M, dl p x • u x - ∑ q ∈ range M, -(bd q) (w q) = u p + ∑ p ∈ range M, (bd p) (w p)
  simp [dl, h]
lemma dEx (u v) : dot M (Ex M u) v = ∑ p ∈ range M, dot M (u p) (bb p v) := by
  simp only [Ex, map_sum, LinearMap.sum_apply]; /-> ⊢ ∑ d ∈ range M, ((dot M) ((bd d) (u d))) v = ∑ p ∈ range M, ((dot M) (u p)) ((bb p) v) -/ exact sum_congr rfl fun p h => adj (mem_range.1 h) ..
structure Amp where
  t : ℕ → ℕ → ℕ → ℕ → ℝ
  a : ∀ p q r s, t p q r s = -t q p r s
  b : ∀ p q r s, t p q r s = -t p r q s
  c : ∀ p q r s, t p q r s = -t p q s r
variable (M) (A : Amp)
def X3 (p q r : ℕ) := Ex M fun s => A.t p q r s • Φ
def X2 (p q : ℕ) := (1/2:ℝ) • Ex M (X3 M A p q)
def X1 (p : ℕ) := (1/3:ℝ) • Ex M (X2 M A p)
def Ψ := Φ+(1/4:ℝ) • Ex M (X1 M A)
def ρ2 (p q r s : ℕ) := (∑ u ∈ range M, ∑ v ∈ range M, A.t p q u v*A.t r s u v)/2
def ρ1 (p q : ℕ) := (∑ r ∈ range M, ρ2 M A p r q r)/3
def ρ0 := 1+(∑ r ∈ range M, ρ1 M A r r)/4
variable {M} {p q r s : ℕ}
lemma b3 (h : s < M) (p q r) : bb s (X3 M A p q r) = A.t p q r s • Φ := by
  rw [X3, bEx h _ 0 (by simp [bΦ])]; /-> ⊢ A.t p q r s • Φ + Ex M 0 = A.t p q r s • Φ -/ simp [Ex]
lemma b2 (h : r < M) (p q) : bb r (X2 M A p q) = X3 M A p q r := by
  rw [X2, map_smul, bEx h _ (fun s => A.t p q r s • Φ) fun s _ => by rw [b3 A h, A.c, neg_smul], ← X3]; /-> ⊢ (1 / 2) • (X3 M A p q r + X3 M A p q r) = X3 M A p q r -/ module
lemma b1 (h : q < M) (p) : bb q (X1 M A p) = X2 M A p q := by
  rw [X1, map_smul, bEx h _ (X3 M A p q) fun s _ => by simp [b2 A h, X3, A.b p s q, Ex], X2]; /-> ⊢ (1 / 3) • ((1 / 2) • Ex M (X3 M A p q) + Ex M (X3 M A p q)) = (1 / 2) • Ex M (X3 M A p q) -/ module
lemma b0 (h : p < M) : bb p (Ψ M A) = X1 M A p := by
  rw [Ψ, map_add, bΦ, map_smul, bEx h _ (X2 M A p) fun s _ => by simp [b1 A h, X2, X3, A.a s p, Ex], X1]; /-> ⊢ 0 + (1 / 4) • ((1 / 3) • Ex M (X2 M A p) + Ex M (X2 M A p)) = (1 / 3) • Ex M (X2 M A p) -/ module
lemma dΦ (u) : dot M Φ (Ex M u) = 0 := by rw [dot_comm, dEx]; /-> ⊢ ∑ p ∈ range M, ((dot M) (u p)) ((bb p) Φ) = 0 -/ simp [bΦ]
lemma d31 (p q r s) : dot M (X3 M A p q r) (X1 M A s) = 0 := by
  rw [X3, dEx]; /-> ⊢ ∑ p_1 ∈ range M, ((dot M) (A.t p q r p_1 • Φ)) ((bb p_1) (X1 M A s)) = 0 -/ exact sum_eq_zero fun u hu => by simp [b1 A (mem_range.1 hu), X2, dΦ]
lemma d20 (p q) : dot M (X2 M A p q) (Ψ M A) = 0 := by
  rw [X2, map_smul, LinearMap.smul_apply, dEx, sum_eq_zero fun u hu => by rw [b0 A (mem_range.1 hu), d31], smul_zero]
variable (hM : 14 ≤ M)
include hM
lemma ΦΦ : dot M Φ Φ = 1 := by rw [Φ, dot_basis (range_mono hM)]; /-> ⊢ basis (range 14) (range 14) = 1 -/ simp [basis]
lemma ΦΨ : dot M Φ (Ψ M A) = 1 := by simp [Ψ, dΦ, ΦΦ hM]
lemma d22 (p q r s) : dot M (X2 M A p q) (X2 M A r s) = ρ2 M A p q r s := by
  rw [X2, map_smul, LinearMap.smul_apply, dEx, ρ2, smul_eq_mul, one_div_mul_eq_div]; congr 1; refine sum_congr rfl fun u hu => ?_
  --> u : ℕ;  hu : u ∈ range M
  --> ⊢ ((dot M) (X3 M A p q u)) ((bb u) (X2 M A r s)) = ∑ v ∈ range M, A.t p q u v * A.t r s u v
  rw [b2 A (mem_range.1 hu), X3, dEx]; /-> ⊢ ∑ p_1 ∈ range M, ((dot M) (A.t p q u p_1 • Φ)) ((bb p_1) (X3 M A r s u)) = … -/ exact sum_congr rfl fun v hv => by simp [b3 A (mem_range.1 hv), ΦΦ hM, mul_comm]
lemma d11 (p q) : dot M (X1 M A p) (X1 M A q) = ρ1 M A p q := by
  rw [X1, map_smul, LinearMap.smul_apply, dEx, ρ1, smul_eq_mul, one_div_mul_eq_div]; congr 1
  --> ⊢ ∑ p_1 ∈ range M, ((dot M) (X2 M A p p_1)) ((bb p_1) (X1 M A q)) = ∑ r ∈ range M, ρ2 M A p r q r
  exact sum_congr rfl fun u hu => by rw [b1 A (mem_range.1 hu), d22 A hM]
lemma d00 : dot M (Ψ M A) (Ψ M A) = ρ0 M A := by
  nth_rw 1 [Ψ]; rw [map_add, LinearMap.add_apply, ΦΨ A hM, map_smul, LinearMap.smul_apply, dEx, ρ0, smul_eq_mul, one_div_mul_eq_div]; congr 2
  --> ⊢ ∑ p ∈ range M, ((dot M) (X1 M A p)) ((bb p) (Ψ M A)) = ∑ r ∈ range M, ρ1 M A r r
  exact sum_congr rfl fun u hu => by rw [b0 A (mem_range.1 hu), d11 A hM]
omit hM in
lemma anne (p) : ann p = if p < 14 then bd p else bb p := by unfold bd bb; /-> ⊢ ann p = if p < 14 then if p < 14 then ann p else cre p else if p < 14 then cre p else ann p -/ split_ifs <;> rfl
lemma one (hp : p < M) (hq : q < M) : dot M (ann p (Ψ M A)) (ann q (Ψ M A)) =
    if p < 14 then (if q < 14 then dl p q*ρ0 M A-ρ1 M A q p else 0) else if q < 14 then 0 else ρ1 M A p q := by
  simp only [anne]; split_ifs <;>
  simp [adj hp, adj' hq, bbd, b0 A, b1 A, hp, hq, d00 A hM, d11 A hM, d20, (dot_comm ..).trans (d20 A _ _), dl, eq_comm] <;> split_ifs <;> simp [d00 A hM]
lemma two (hp : p < M) (hq : q < M) (hr : r < M) (hs : s < M) : dot M (ann q (ann p (Ψ M A))) (ann s (ann r (Ψ M A))) =
    if p < 14 then
      if q < 14 then
        if r < 14 then (if s < 14 then (dl p r*dl q s-dl p s*dl q r)*ρ0 M A-dl p r*ρ1 M A s q-dl q s*ρ1 M A r p+dl p s*ρ1 M A r q+dl q r*ρ1 M A s p+ρ2 M A s r q p else 0)
        else if s < 14 then 0 else A.t r s q p
      else if r < 14 then (if s < 14 then 0 else dl p r*ρ1 M A q s-ρ2 M A q r s p) else if s < 14 then ρ2 M A q s r p-dl p s*ρ1 M A q r else 0
    else if q < 14 then
      if r < 14 then (if s < 14 then 0 else ρ2 M A p r s q-dl q r*ρ1 M A p s) else if s < 14 then dl q s*ρ1 M A p r-ρ2 M A p s r q else 0
    else if r < 14 then (if s < 14 then A.t p q s r else 0) else if s < 14 then 0 else ρ2 M A p q r s := by
  have z {p q} (a : p < 14) (b : ¬ q < 14) : dl q p = 0 := if_neg (by omega)
  by_cases a : p < 14 <;> by_cases b : q < 14 <;> by_cases c : r < 14 <;> by_cases d : s < 14 <;>
  simp only [anne, a, b, c, d, if_true, if_false] <;>
  simp only [adj hp, adj hq, bbd, z, a, b, c, d, not_false_eq_true, zero_smul, zero_sub, b0 A, b1 A, b2 A, b3 A, hp, hq, hr, hs, map_sub, map_neg, map_smul, LinearMap.neg_apply] <;>
  simp only [adj' hr, adj' hs, b0 A, b1 A, b2 A, b3 A, hr, hs, map_smul, LinearMap.smul_apply, smul_eq_mul, d00 A hM, d11 A hM, d22 A hM, d20, d31, ΦΨ A hM,
    fun p q => (dot_comm ..).trans (d20 (M := M) A p q), fun p q r s => (dot_comm ..).trans (d31 (M := M) A p q r s), (dot_comm ..).trans (ΦΨ A hM)] <;> ring
omit hM
def Gd (M : ℕ) (w : ℕ → ℤ) (k : ℤ) (v : CI.Vec) := ∀ S, v S ≠ 0 → S ⊆ range M ∧ ∑ p ∈ S, w p = k
def chg (w : ℕ → ℤ) (p : ℕ) := if p < 14 then -w p else w p
lemma Gds {w k v} (c : ℝ) (h : Gd M w k v) : Gd M w k (c • v) := fun S e => h S (right_ne_zero_of_mul e)
lemma GdE {w k u} (h : ∀ p, Gd M w (k-chg w p) (u p)) : Gd M w k (Ex M u) := by
  intro S e; rw [Ex, Finset.sum_apply] at e
  --> S : Finset ℕ;  e : ∑ c ∈ range M, (bd c) (u c) S ≠ 0  ⊢ S ⊆ range M ∧ ∑ p ∈ S, w p = k
  obtain ⟨p, hp, e⟩ := exists_ne_zero_of_sum_ne_zero e
  --> p : ℕ;  hp : p ∈ range M;  e : (bd p) (u p) S ≠ 0
  have := h p; unfold chg at this; unfold bd at e; split_ifs at e this
  --> h✝ : p < 14;  e : (ann p) (u p) S ≠ 0;  this : Gd M w (k - -w p) (u p)
  · rw [ann_apply] at e; split_ifs at e with m; /-> m : p ∈ S;  e : 0 ≠ 0 -/ simp at e
    --> m : p ∉ S;  e : phase p S * u p (insert p S) ≠ 0
    obtain ⟨a, b⟩ := this _ (right_ne_zero_of_mul e)
    --> a : insert p S ⊆ range M;  b : ∑ p ∈ insert p S, w p = k - -w p
    rw [sum_insert m] at b; /-> b : w p + ∑ x ∈ S, w x = k - -w p -/ exact ⟨(subset_insert ..).trans a, by omega⟩
  --> h✝ : ¬p < 14;  e : (cre p) (u p) S ≠ 0;  this : Gd M w (k - w p) (u p)
  · rw [cre_apply] at e; split_ifs at e with m; swap; /-> m : p ∉ S;  e : 0 ≠ 0 -/ simp at e
    --> m : p ∈ S;  e : phase p S * u p (S.erase p) ≠ 0
    obtain ⟨a, b⟩ := this _ (right_ne_zero_of_mul e)
    --> a : S.erase p ⊆ range M;  b : ∑ p ∈ S.erase p, w p = k - w p
    rw [sum_erase_eq_sub m] at b; /-> b : ∑ x ∈ S, w x - w p = k - w p -/ exact ⟨insert_erase m ▸ insert_subset hp a, by omega⟩
lemma sect (hM : 14 ≤ M) (h : ∀ (w : ℕ → ℤ) p q r s, A.t p q r s ≠ 0 → chg (w <| ·%2) p+chg (w <| ·%2) q+chg (w <| ·%2) r+chg (w <| ·%2) s = 0) : Ψ M A ∈ sector M (·%2) 7 7 := by
  have P (w) : Gd M w (∑ p ∈ range 14, w p) Φ := fun S e => by
    --> w : ℕ → ℤ;  S : Finset ℕ;  e : Φ S ≠ 0  ⊢ S ⊆ range M ∧ ∑ p ∈ S, w p = ∑ p ∈ range 14, w p
    obtain rfl : S = range 14 := by by_contra h; /-> h : ¬S = range 14  ⊢ False -/ simp [Φ, basis, h] at e
    --> ⊢ range 14 ⊆ range M ∧ ∑ p ∈ range 14, w p = ∑ p ∈ range 14, w p
    exact ⟨range_mono hM, rfl⟩
  have Q (w : ℕ → ℤ) : Gd M (w <| ·%2) (∑ p ∈ range 14, w (p%2)) (Ψ M A) := fun S e => by
    --> w : ℕ → ℤ;  S : Finset ℕ;  e : Ψ M A S ≠ 0
    --> ⊢ S ⊆ range M ∧ ∑ p ∈ S, (fun x => w (x % 2)) p = ∑ p ∈ range 14, w (p % 2)
    by_cases z : Φ S = 0; swap; /-> z : ¬Φ S = 0 -/ exact P _ S z
    --> z : Φ S = 0
    rw [Ψ, Pi.add_apply, z, zero_add] at e
    --> e : ((1 / 4) • Ex M (X1 M A)) S ≠ 0
    refine Gds _ (GdE fun p => Gds _ (GdE fun q => Gds _ (GdE fun r => GdE fun s S e => ?_))) S e
    --> e✝ : ((1 / 4) • Ex M (X1 M A)) S✝ ≠ 0;  z : Φ S✝ = 0;  p q r s : ℕ;  e : (A.t p q r s • Φ) S ≠ 0
    --> ⊢ S ⊆ range M ∧ ∑ p ∈ S, w (p % 2) = ∑ p ∈ range 14, w (p % 2) - chg (fun x => w (x % 2)) p - chg (fun x => w (x % 2)) q - chg (fun x => w (x % 2)) r - chg (fun x => w (x % 2)) s
    have a := h w p q r s (left_ne_zero_of_mul e)
    --> a : chg (fun x => w (x % 2)) p + chg (fun x => w (x % 2)) q + chg (fun x => w (x % 2)) r + chg (fun x => w (x % 2)) s = 0
    obtain ⟨b, c⟩ := P (w <| ·%2) S (right_ne_zero_of_mul e)
    --> b : S ⊆ range M;  c : ∑ p ∈ S, (fun x => w (x % 2)) p = ∑ p ∈ range 14, w (p % 2)
    exact ⟨b, by linarith⟩
  refine mem_sector.2 fun S e => ⟨(Q 0 S e).1, ?_, ?_, ?_⟩
  --> S : Finset ℕ;  e : Ψ M A S ≠ 0  ⊢ #S = 7 + 7
  · have := (Q (fun _ => 1) S e).2; simp at this; /-> this : ↑(#S) = 14 -/ omega
  --> S : Finset ℕ;  e : Ψ M A S ≠ 0  ⊢ #({p ∈ S | p % 2 = 0}) = 7
  · have := (Q (fun s => if s = 0 then 1 else 0) S e).2; simp only [sum_boole, Nat.cast_inj] at this; /-> this : #({x ∈ S | x % 2 = 0}) = #({x ∈ range 14 | x % 2 = 0}) -/ exact this
  --> S : Finset ℕ;  e : Ψ M A S ≠ 0  ⊢ #({p ∈ S | p % 2 = 1}) = 7
  · have := (Q (fun s => if s = 1 then 1 else 0) S e).2; simp only [sum_boole, Nat.cast_inj] at this; /-> this : #({x ∈ S | x % 2 = 1}) = #({x ∈ range 14 | x % 2 = 1}) -/ exact this
end HC.C
end
end

-- Module Up
def Up.Facts : Prop :=
  (∀ «g» : ℕ, «g» < (2 : ℕ) → (((Numerics.«nM» («g» + (2 : ℕ))) = ((7 : ℕ) + (Numerics.«nV» «g»))) ∧ ((0 : ℝ) < (Numerics.«Nm» «g»)))) ∧
  True
section
noncomputable section
namespace HC.C
open QM QM.CI Numerics Finset
def t0 (g p q r s : ℕ) : ℝ := if p/2 < 7 ∧ q/2 < 7 ∧ ¬r/2 < 7 ∧ ¬s/2 < 7 ∧ p%2 = r%2 ∧ q%2 = s%2 then Ta g (r/2-7) (s/2-7) (p/2) (q/2) else 0
lemma Tas (g a b i j) : Ta g a b i j = Ta g b a j i := add_comm ..
lemma t0s (g p q r s) : t0 g p q r s = t0 g q p s r := if_congr (by tauto) (Tas ..) rfl
def t1 (g p q r s : ℕ) := t0 g p q r s-t0 g p q s r
def am (g : ℕ) : Amp where
  t p q r s := t1 g p q r s-t1 g p r q s+t1 g p s q r+t1 g q r p s-t1 g q s p r+t1 g r s p q
  a p q r s := by simp only [t1, t0s g q p]; /-> ⊢ t0 g p q r s - t0 g p q s r - (t0 g p r q s - t0 g p r s q) + (t0 g p s q r - t0 g p s r q) + (t0 g q r p s - t0 g q r s p) - (t0 g q s p r - t0 g q s r p) + (t0 g r s p q - t0 g r s q p) = -(t0 g p q s r - t0 g p q r s - (t0 g q r p s - t0 g q r s p) + (t0 g q s p r - t0 g q s r p) + (t0 g p r q s - t0 g p r s q) - (t0 g p s q r - t0 g p s r q) + (t0 g r s q p - t0 g r s p q)) -/ ring
  b p q r s := by simp only [t1, t0s g r q]; /-> ⊢ t0 g p q r s - t0 g p q s r - (t0 g p r q s - t0 g p r s q) + (t0 g p s q r - t0 g p s r q) + (t0 g q r p s - t0 g q r s p) - (t0 g q s p r - t0 g q s r p) + (t0 g r s p q - t0 g r s q p) = -(t0 g p r q s - t0 g p r s q - (t0 g p q r s - t0 g p q s r) + (t0 g p s r q - t0 g p s q r) + (t0 g q r s p - t0 g q r p s) - (t0 g r s p q - t0 g r s q p) + (t0 g q s p r - t0 g q s r p)) -/ ring
  c p q r s := by simp only [t1, t0s g s r]; /-> ⊢ t0 g p q r s - t0 g p q s r - (t0 g p r q s - t0 g p r s q) + (t0 g p s q r - t0 g p s r q) + (t0 g q r p s - t0 g q r s p) - (t0 g q s p r - t0 g q s r p) + (t0 g r s p q - t0 g r s q p) = -(t0 g p q s r - t0 g p q r s - (t0 g p s q r - t0 g p s r q) + (t0 g p r q s - t0 g p r s q) + (t0 g q s p r - t0 g q s r p) - (t0 g q r p s - t0 g q r s p) + (t0 g r s q p - t0 g r s p q)) -/ ring
lemma amc (g) (w : ℕ → ℤ) (p q r s) (h : (am g).t p q r s ≠ 0) : chg (w <| ·%2) p+chg (w <| ·%2) q+chg (w <| ·%2) r+chg (w <| ·%2) s = 0 := by
  have Z (p q r s) (h : chg (w <| ·%2) p+chg (w <| ·%2) q+chg (w <| ·%2) r+chg (w <| ·%2) s ≠ 0) : t0 g p q r s = 0 := if_neg fun k => h (by
    --> h✝ : (am g).t p✝ q✝ r✝ s✝ ≠ 0
    --> h : chg (fun x => w (x % 2)) p + chg (fun x => w (x % 2)) q + chg (fun x => w (x % 2)) r + chg (fun x => w (x % 2)) s ≠ 0
    --> k : p / 2 < 7 ∧ q / 2 < 7 ∧ ¬r / 2 < 7 ∧ ¬s / 2 < 7 ∧ p % 2 = r % 2 ∧ q % 2 = s % 2
    simp [chg, show p < 14 by omega, show q < 14 by omega, show ¬r < 14 by omega, show ¬s < 14 by omega, k.2.2.2.2])
  generalize chg (w <| ·%2) = c at *
  --> c : ℕ → ℤ;  Z : ∀ (p q r s : ℕ), c p + c q + c r + c s ≠ 0 → t0 g p q r s = 0
  --> ⊢ c p + c q + c r + c s = 0
  by_contra k; apply h; simp only [am, t1]; repeat rw [Z _ _ _ _ (by omega)]
  --> k : ¬c p + c q + c r + c s = 0  ⊢ 0 - 0 - (0 - 0) + (0 - 0) + (0 - 0) - (0 - 0) + (0 - 0) = 0
  simp
def so (p : ℕ) (s : Fin 2) := 2*p+s
lemma so1 (p s) : so p s/2 = p := by unfold so; /-> ⊢ (2 * p + ↑s) / 2 = p -/ omega
lemma so2 (p s) : so p s%2 = s := by unfold so; /-> ⊢ (2 * p + ↑s) % 2 = ↑s -/ omega
lemma so3 (p s) : so p s < 14 ↔ p < 7 := by unfold so; /-> ⊢ 2 * p + ↑s < 14 ↔ p < 7 -/ omega
lemma so4 {p M} (h : p < M) (s) : so p s < 2*M := by unfold so; /-> ⊢ 2 * p + ↑s < 2 * M -/ omega
lemma so5 (p q s t) : dl (so p s) (so q t) = if s = t then de p q else 0 := by unfold dl so de; /-> ⊢ (if 2 * p + ↑s = 2 * q + ↑t then 1 else 0) = if s = t then if p = q then 1 else 0 else 0 -/ split_ifs <;> first | rfl | omega
lemma v1 (a : ℕ) : (7+a < 7) = False := by simp
lemma sso (M) (f : ℕ → ℝ) : ∑ p ∈ range (2*M), f p = ∑ p ∈ range M, ∑ s, f (so p s) := by
  induction M with
  --> ⊢ ∑ p ∈ range (2 * 0), f p = ∑ p ∈ range 0, ∑ s, f (so p s)
  | zero => simp
  --> n : ℕ;  h : ∑ p ∈ range (2 * n), f p = ∑ p ∈ range n, ∑ s, f (so p s)
  --> ⊢ ∑ p ∈ range (2 * (n + 1)), f p = ∑ p ∈ range (n + 1), ∑ s, f (so p s)
  | succ n h => rw [mul_add, sum_range_succ, sum_range_succ, sum_range_succ, h]; /-> ⊢ ∑ p ∈ range n, ∑ s, f (so p s) + f (2 * n) + f (2 * n + 1) = ∑ x ∈ range n, ∑ s, f (so x s) + ∑ s, f (so n s) -/ simp [add_assoc, so]
abbrev M2 (g : ℕ) := 2*(7+nV g)
lemma split2 (g) (p q r s : Fin 2 → Fin 2 → ℕ) (A B D : ℕ → ℕ → ℝ)
    (h : ∀ f : ℕ → ℕ → ℝ, (∀ u v, f u v = ∑ x, ∑ y, ∑ z, ∑ w, (am g).t (p x y) (q x y) (so u z) (so v w)*(am g).t (r x y) (s x y) (so u z) (so v w)) →
      (∀ u v, u < 7 → v < 7 → f u v = 2*A u v) ∧ (∀ u v, u < 7 → f u (7+v) = B u v) ∧ ∀ u v, f (7+u) (7+v) = 2*D u v) :
    ∑ x, ∑ y, ρ2 (M2 g) (am g) (p x y) (q x y) (r x y) (s x y) = ∑ u ∈ range 7, ∑ v ∈ range 7, A u v+∑ u ∈ range 7, ∑ v ∈ range (nV g), B u v+∑ u ∈ range (nV g), ∑ v ∈ range (nV g), D u v := by
  let f (u v) := ∑ x, ∑ y, ∑ z, ∑ w, (am g).t (p x y) (q x y) (so u z) (so v w)*(am g).t (r x y) (s x y) (so u z) (so v w)
  obtain ⟨a, b, d⟩ := h f fun _ _ => rfl
  --> a : ∀ (u v : ℕ), u < 7 → v < 7 → f u v = 2 * A u v;  b : ∀ (u v : ℕ), u < 7 → f u (7 + v) = B u v
  --> d : ∀ (u v : ℕ), f (7 + u) (7 + v) = 2 * D u v
  have S (u v) : f (7+u) v = f v (7+u) := sum_congr rfl fun _ _ => sum_congr rfl fun _ _ => by
    --> u v : ℕ;  x✝³ : Fin 2;  x✝² : x✝³ ∈ univ;  x✝¹ : Fin 2;  x✝ : x✝¹ ∈ univ
    --> ⊢ ∑ z, ∑ w, (am g).t (p x✝³ x✝¹) (q x✝³ x✝¹) (so (7 + u) z) (so v w) * (am g).t (r x✝³ x✝¹) (s x✝³ x✝¹) (so (7 + u) z) (so v w) = ∑ z, ∑ w, (am g).t (p x✝³ x✝¹) (q x✝³ x✝¹) (so v z) (so (7 + u) w) * (am g).t (r x✝³ x✝¹) (s x✝³ x✝¹) (so v z) (so (7 + u) w)
    rw [sum_comm]; /-> ⊢ ∑ y, ∑ x, (am g).t (p x✝³ x✝¹) (q x✝³ x✝¹) (so (7 + u) x) (so v y) * (am g).t (r x✝³ x✝¹) (s x✝³ x✝¹) (so (7 + u) x) (so v y) = … -/ simp only [fun p q z w => (am g).c p q (so (7+u) z) (so v w), neg_mul_neg]
  trans (∑ u ∈ range (7+nV g), ∑ v ∈ range (7+nV g), f u v)/2
  --> ⊢ … = (∑ u ∈ range (7 + nV g), ∑ v ∈ range (7 + nV g), f u v) / 2
  · simp only [ρ2, sso, f, ← sum_div, sum_comm (s := (univ : Finset (Fin 2))) (t := range _)]
  --> ⊢ (∑ u ∈ range (7 + nV g), ∑ v ∈ range (7 + nV g), f u v) / 2 = …
  clear_value f
  simp only [sum_range_add _ 7, sum_add_distrib, d]; simp only [S]
  --> ⊢ (∑ x ∈ range 7, ∑ v ∈ range 7, f x v + ∑ x ∈ range 7, ∑ x_1 ∈ range (nV g), f x (7 + x_1) + (∑ x ∈ range (nV g), ∑ x_1 ∈ range 7, f x_1 (7 + x) + ∑ x ∈ range (nV g), ∑ x_1 ∈ range (nV g), 2 * D x x_1)) / 2 = …
  rw [sum_comm (s := range (nV g)) (t := range 7)]
  --> ⊢ (… + (∑ y ∈ range 7, ∑ x ∈ range (nV g), f y (7 + x) + …)) / 2 = …
  rw [sum_congr rfl fun u hu => sum_congr rfl fun v hv => a u v (mem_range.1 hu) (mem_range.1 hv), sum_congr rfl fun u hu => sum_congr rfl fun v _ => b u v (mem_range.1 hu)]
  --> ⊢ (∑ u ∈ range 7, ∑ v ∈ range 7, 2 * A u v + ∑ u ∈ range 7, (range (nV g)).sum (B u) + (∑ u ∈ range 7, (range (nV g)).sum (B u) + …)) / 2 = …
  simp only [← mul_sum]; /-> ⊢ (2 * ∑ i ∈ range 7, ∑ i_1 ∈ range 7, A i i_1 + … + (… + 2 * ∑ i ∈ range (nV g), ∑ i_1 ∈ range (nV g), D i i_1)) / 2 = … -/ ring
macro "amp" : tactic => `(tactic| (intro f hf; refine ⟨fun u v hu hv => ?_, fun u v hu => ?_, fun u v => ?_⟩ <;> rw [hf] <;> clear hf <;>
  simp only [am, t1, t0, so1, so2, v1, *, Nat.add_sub_cancel_left, true_and, false_and, and_false, not_true, not_false_eq_true, if_false] <;> simp [Ua] <;> ring))
variable (g : ℕ) {i j k l : ℕ}
lemma eRv (a b c d) : ∑ x, ∑ y, ρ2 (M2 g) (am g) (so (7+a) x) (so (7+b) y) (so (7+c) x) (so (7+d) y) = Rv g a b c d := by
  rw [split2 g _ _ _ _ (fun i j => Ta g a b i j*Ua g c d i j+Ta g b a i j*Ua g d c i j) 0 0 (by amp)]
  --> ⊢ ∑ u ∈ range 7, ∑ v ∈ range 7, (Ta g a b u v * Ua g c d u v + Ta g b a u v * Ua g d c u v) + ∑ u ∈ range 7, ∑ v ∈ range (nV g), 0 u v + ∑ u ∈ range (nV g), ∑ v ∈ range (nV g), 0 u v = Rv g a b c d
  simp only [Pi.zero_apply, sum_const_zero, add_zero, sum_add_distrib, Rv, two_mul]; congr 1
  --> ⊢ ∑ x ∈ range 7, ∑ x_1 ∈ range 7, Ta g b a x x_1 * Ua g d c x x_1 = ∑ x ∈ range 7, ∑ x_1 ∈ range 7, Ta g a b x x_1 * Ua g c d x x_1
  rw [sum_comm]; /-> ⊢ ∑ y ∈ range 7, ∑ x ∈ range 7, Ta g b a x y * Ua g d c x y = … -/ exact sum_congr rfl fun _ _ => sum_congr rfl fun _ _ => by simp only [Ua, Ta]; /-> x✝² : x✝³ ∈ range 7;  x✝ : x✝¹ ∈ range 7  ⊢ (td g x✝¹ x✝³ b a + td g x✝³ x✝¹ a b) * (2 * (td g x✝¹ x✝³ d c + td g x✝³ x✝¹ c d) - (td g x✝¹ x✝³ c d + td g x✝³ x✝¹ d c)) = (td g x✝³ x✝¹ a b + td g x✝¹ x✝³ b a) * (2 * (td g x✝³ x✝¹ c d + td g x✝¹ x✝³ d c) - (td g x✝³ x✝¹ d c + td g x✝¹ x✝³ c d)) -/ ring
lemma eRo (hi : i < 7) (hj : j < 7) (hk : k < 7) (hl : l < 7) : ∑ x, ∑ y, ρ2 (M2 g) (am g) (so i x) (so j y) (so k x) (so l y) = Ro g i j k l := by
  rw [split2 g _ _ _ _ 0 0 (fun a b => Ta g a b i j*Ua g a b k l+Ta g b a i j*Ua g b a k l) (by amp)]; /-> ⊢ ∑ u ∈ range 7, ∑ v ∈ range 7, 0 u v + ∑ u ∈ range 7, ∑ v ∈ range (nV g), 0 u v + ∑ u ∈ range (nV g), ∑ v ∈ range (nV g), (Ta g u v i j * Ua g u v k l + Ta g v u i j * Ua g v u k l) = Ro g i j k l -/ simp [Ro]
lemma eRm (hi : i < 7) (hj : j < 7) (a b) : ∑ x, ∑ y, ρ2 (M2 g) (am g) (so (7+a) x) (so i y) (so (7+b) x) (so j y) = Rm g a i b j := by
  rw [split2 g _ _ _ _ 0 (fun k c => 2*(Ta g a c i k*Ua g b c j k+Ta g c a i k*Ua g c b j k)) 0 (by amp)]; /-> ⊢ ∑ u ∈ range 7, ∑ v ∈ range 7, 0 u v + ∑ u ∈ range 7, ∑ v ∈ range (nV g), 2 * (Ta g a v i u * Ua g b v j u + Ta g v a i u * Ua g v b j u) + ∑ u ∈ range (nV g), ∑ v ∈ range (nV g), 0 u v = Rm g a i b j -/ simp [Rm, mul_sum]
lemma eRx (hi : i < 7) (hj : j < 7) (a b) : ∑ x, ∑ y, ρ2 (M2 g) (am g) (so (7+a) x) (so i x) (so (7+b) y) (so j y) = Rx g a i b j := by
  rw [split2 g _ _ _ _ 0 (fun k c => 2*(Ua g a c i k*Ua g b c j k)) 0 (by amp)]; /-> ⊢ ∑ u ∈ range 7, ∑ v ∈ range 7, 0 u v + ∑ u ∈ range 7, ∑ v ∈ range (nV g), 2 * (Ua g a v i u * Ua g b v j u) + ∑ u ∈ range (nV g), ∑ v ∈ range (nV g), 0 u v = Rx g a i b j -/ simp [Rx, mul_sum]
lemma eG (p q) : ∑ x, ρ1 (M2 g) (am g) (so p x) (so q x) = (∑ r ∈ range (7+nV g), ∑ x, ∑ y, ρ2 (M2 g) (am g) (so p x) (so r y) (so q x) (so r y))/3 := by
  simp only [ρ1, sso, ← sum_div]; /-> ⊢ (∑ i, ∑ p_1 ∈ range (7 + nV g), ∑ s, ρ2 (M2 g) (am g) (so p i) (so p_1 s) (so q i) (so p_1 s)) / 3 = … -/ rw [sum_comm]
lemma eGv (a b) : ∑ x, ρ1 (M2 g) (am g) (so (7+a) x) (so (7+b) x) = Gv g a b := by
  rw [eG, sum_range_add, Gv, sum_congr rfl fun r h => eRm g (mem_range.1 h) (mem_range.1 h) a b]; /-> ⊢ (∑ r ∈ range 7, Rm g a r b r + ∑ x ∈ range (nV g), ∑ x_1, ∑ y, ρ2 (M2 g) (am g) (so (7 + a) x_1) (so (7 + x) y) (so (7 + b) x_1) (so (7 + x) y)) / 3 = (∑ k ∈ range 7, Rm g a k b k + ∑ c ∈ range (nV g), Rv g a c b c) / 3 -/ simp only [eRv]
lemma eGo (hi : i < 7) (hj : j < 7) : ∑ x, ρ1 (M2 g) (am g) (so i x) (so j x) = Go g i j := by
  rw [eG, sum_range_add, Go, sum_congr rfl fun r h => eRo g hi (mem_range.1 h) hj (mem_range.1 h)]; congr 2; refine sum_congr rfl fun c _ => ?_
  --> c : ℕ;  x✝ : c ∈ range (nV g)
  --> ⊢ ∑ x, ∑ y, ρ2 (M2 g) (am g) (so i x) (so (7 + c) y) (so j x) (so (7 + c) y) = Rm g c i c j
  rw [← eRm g hi hj, sum_comm]; refine sum_congr rfl fun x _ => sum_congr rfl fun y _ => ?_
  --> x : Fin 2;  x✝¹ : x ∈ univ;  y : Fin 2;  x✝ : y ∈ univ
  --> ⊢ ρ2 (M2 g) (am g) (so i y) (so (7 + c) x) (so j y) (so (7 + c) x) = ρ2 (M2 g) (am g) (so (7 + c) x) (so i y) (so (7 + c) x) (so j y)
  simp only [ρ2, (am g).a (so i y), (am g).a (so j y), neg_mul_neg]
lemma eN : ρ0 (M2 g) (am g) = Nm g := by
  rw [ρ0, sso, sum_range_add, Nm, sum_congr rfl fun r h => eGo g (mem_range.1 h) (mem_range.1 h)]; /-> ⊢ 1 + (∑ r ∈ range 7, Go g r r + ∑ x ∈ range (nV g), ∑ s, ρ1 (M2 g) (am g) (so (7 + x) s) (so (7 + x) s)) / 4 = 1 + (∑ k ∈ range 7, Go g k k + ∑ c ∈ range (nV g), Gv g c c) / 4 -/ simp only [eGv]
lemma ov (p : ℕ) : p < 7 ∨ ∃ a, p = 7+a := by by_cases h : p < 7; exact .inl h; /-> h : ¬p < 7 -/ exact .inr ⟨p-7, by omega⟩
lemma hM2 : 14 ≤ M2 g := by unfold M2; /-> ⊢ 14 ≤ 2 * (7 + nV g) -/ omega
lemma eD1 {p q} (hp : p < 7+nV g) (hq : q < 7+nV g) : ∑ x, dot (M2 g) (ann (so p x) (Ψ (M2 g) (am g))) (ann (so q x) (Ψ (M2 g) (am g))) = D1 g p q := by
  simp only [one (am g) (hM2 g) (so4 hp _) (so4 hq _), so3, so5, eN, D1]
  --> ⊢ (∑ x, if p < 7 then if q < 7 then (if True then de p q else 0) * Nm g - ρ1 (M2 g) (am g) (so q x) (so p x) else 0 else if q < 7 then 0 else ρ1 (M2 g) (am g) (so p x) (so q x)) = if p < 7 then if q < 7 then 2 * de p q * Nm g - Go g q p else 0 else if q < 7 then 0 else Gv g (p - 7) (q - 7)
  rcases ov p with a | ⟨p, rfl⟩ <;> rcases ov q with b | ⟨q, rfl⟩ <;> simp only [*, v1, if_true, if_false, sum_sub_distrib, eGv, eGo] <;> simp [mul_assoc]
lemma eD2 {p q r s} (hp : p < 7+nV g) (hq : q < 7+nV g) (hr : r < 7+nV g) (hs : s < 7+nV g) :
    ∑ x, ∑ y, dot (M2 g) (ann (so q y) (ann (so p x) (Ψ (M2 g) (am g)))) (ann (so s y) (ann (so r x) (Ψ (M2 g) (am g)))) = D2 g p q r s := by
  simp only [two (am g) (hM2 g) (so4 hp _) (so4 hq _) (so4 hr _) (so4 hs _), so3, so5, eN, D2, Dv]
  clear hp hq hr hs
  rcases ov p with a | ⟨p, rfl⟩ <;> rcases ov q with b | ⟨q, rfl⟩ <;> rcases ov r with c | ⟨r, rfl⟩ <;> rcases ov s with d | ⟨s, rfl⟩ <;>
    simp only [*, v1, if_true, if_false, sum_const_zero, Nat.add_sub_cancel_left, Do, Dm, Dx, ← eGv, ← eGo, ← eRo, ← eRv, ← eRm, ← eRx] <;>
    first | (simp only [Fin.sum_univ_two, if_true, zero_ne_one, one_ne_zero, if_false]; ring1) | (simp [am, t1, t0, so1, so2, *, Ua]; ring1)
def vu (x : Space) := ∑ c ∈ range 3, -zc c*kv 6 (zp g c) x
@[fun_prop] lemma tvu : Tempered (vu g) := by unfold vu; /-> ⊢ Tempered fun x => ∑ c ∈ range 3, -zc c * kv 6 (zp g c) x -/ fun_prop
lemma ehu (G : Ga.Facts) {p q} (a : ang (g+2) p < 9) (b : ang (g+2) q < 9) : form₁ (vu g) (orb (g+2) p) (orb (g+2) q) = hu g p q := by
  have E {α β} (hα : α < 9) (hβ : β < 9) (a b) : form₁ (vu g) (bp (g+2) α a) (bp (g+2) β b) = if α = β then hp0 g (mo α) a b else 0 := by
    rw [greenb hα _ _ (tvu g) (tbp ..)]
    --> ⊢ ∫ (x : Space), (Tp (g + 2) α a (k0 (5 * (g + 2) + mo α) a) (k1 (5 * (g + 2) + mo α) a) 0 0 x + vu g x * bp (g + 2) α a x) * bp (g + 2) β b x = …
    simp only [vu, sum_mul, mul_assoc, kvT]; simp only [bpT, add_mul, sum_mul, mul_sum, mul_assoc]
    --> ⊢ ∫ (x : Space), … * Tp (g + 2) β b 1 0 0 0 x + ∑ x_1 ∈ range 3, ∑ x_2 ∈ range (nK 6), -zc x_1 * (kc 6 x_2 * (Tp (g + 2) α a 1 0 (kb 6 x_2) (zp g x_1) x * Tp (g + 2) β b 1 0 0 0 x)) = …
    have I (A B e Z) (h : 0 ≤ e) : Integrable fun x => Tp (g+2) α a A B e Z x*Tp (g+2) β b 1 0 0 0 x := (rmul (tTp _ _ _ _ _ _ h) (tTp _ _ _ _ _ _ le_rfl)).integrable
    have J (c k) := ((I 1 0 _ (zp g c) (kb0 6 k)).const_mul (kc 6 k)).const_mul (-zc c)
    --> J : ∀ (c k : ℕ), Integrable (fun x => -zc c * (kc 6 k * (Tp (g + 2) α a 1 0 (kb 6 k) (zp g c) x * Tp (g + 2) β b 1 0 0 0 x))) volume
    have K (c) := integrable_finsetSum (range (nK 6)) fun k _ => J c k
    --> K : ∀ (c : ℕ), Integrable (fun a_1 => ∑ i ∈ range (nK 6), -zc c * (kc 6 i * (Tp (g + 2) α a 1 0 (kb 6 i) (zp g c) a_1 * Tp (g + 2) β b 1 0 0 0 a_1))) volume
    rw [integral_add (I _ _ _ _ le_rfl) (integrable_finsetSum _ fun c _ => K c), integral_finsetSum _ fun c _ => K c]
    --> ⊢ (∫ (a_1 : Space), Tp (g + 2) α a (k0 (5 * (g + 2) + mo α) a) (k1 (5 * (g + 2) + mo α) a) 0 0 a_1 * Tp (g + 2) β b 1 0 0 0 a_1) + ∑ i ∈ range 3, ∫ (a_1 : Space), ∑ i_1 ∈ range (nK 6), -zc i * (kc 6 i_1 * (Tp (g + 2) α a 1 0 (kb 6 i_1) (zp g i) a_1 * Tp (g + 2) β b 1 0 0 0 a_1)) = …
    simp only [fun c => integral_finsetSum (range (nK 6)) fun k _ => J c k, integral_const_mul, TpTp G hα hβ le_rfl le_rfl, TpTp G hα hβ (kb0 _ _) le_rfl]
    --> ⊢ (if α = β then Jp (5 * (g + 2) + mo α) a b (k0 (5 * (g + 2) + mo α) a) (k1 (5 * (g + 2) + mo α) a) 1 0 0 0 0 0 else 0) + ∑ x ∈ range 3, ∑ x_1 ∈ range (nK 6), -zc x * (kc 6 x_1 * if α = β then Jp (5 * (g + 2) + mo α) a b 1 0 1 0 (kb 6 x_1) (zp g x) 0 0 else 0) = …
    split_ifs <;> simp [hp0, mul_assoc]
  unfold orb ob combine; rw [form₁_sum_sum (by fun_prop) _ _ _ _ (fun _ _ => tbp ..) fun _ _ => tbp ..]
  --> ⊢ ∑ i ∈ range (nP (5 * (g + 2) + mo (ang (g + 2) p))), ∑ j ∈ range (nP (5 * (g + 2) + mo (ang (g + 2) q))), Ug (5 * (g + 2) + mo (ang (g + 2) p)) (rad (g + 2) p) i * form₁ (vu g) (bp (g + 2) (ang (g + 2) p) i) (bp (g + 2) (ang (g + 2) q) j) * Ug (5 * (g + 2) + mo (ang (g + 2) q)) (rad (g + 2) q) j = hu g p q
  simp only [E a b, hu]; split_ifs with h <;> simp [h]
def SU : Particles 14 := ⟨fun _ => 1, fun x => 0+∑ i, vu g (x i)+∑ i, ∑ j ∈ Iio i, kv (g+2) 0 (x i-x j), Pauli 7⟩
lemma tSU : TwoBody (SU g).potential 0 (vu g) fun y z => kv (g+2) 0 (y-z) :=
  ⟨fun _ => rfl, fun y z => by rw [kv0, kv0, norm_sub_rev], by fun_prop, by intros; /-> i✝ j✝ : Fin n✝  ⊢ Weight fun x => kv (g + 2) 0 (x i✝ - x j✝) -/ fun_prop⟩
lemma tup : 0 < tu := by norm_num [tu]
lemma atl (P : Pw.Facts) (hg : g < 2) : AtLeast (SU g) (((molecule 14 7 (geo g)).groundEnergy-enuc g)/tu) := by
  intro ψ hψ hP
  --> ψ : (Fin 14 → Space) → ℝ;  hψ : Test ψ;  hP : (SU g).Allowed ψ
  --> ⊢ ((molecule 14 7 (geo g)).groundEnergy - enuc g) / tu * ∫ (x : Fin 14 → Space), ψ x ^ 2 ≤ (SU g).energy ψ
  have L := (regular_molecule 14 7 (geo g)).le_groundEnergy_iff.1 le_rfl ψ hψ hP
  --> L : (molecule 14 7 (geo g)).groundEnergy * ∫ (x : Fin 14 → Space), ψ x ^ 2 ≤ (molecule 14 7 (geo g)).energy ψ
  have wV := (regular_molecule 14 7 (geo g)).weight
  --> wV : Weight (molecule 14 7 (geo g)).potential
  have wU := (tSU g).weight
  --> wU : Weight (SU g).potential
  have pt : ∀ᵐ x : Config 14, (molecule 14 7 (geo g)).potential x ≤ enuc g+tu*(SU g).potential x+∑ i, ∑ j ∈ Iio i, 0.0000004*(1/‖x i-x j‖^2) := by
    filter_upwards [ae_all_iff.2 fun i : Fin 14 => ae_all_iff.2 fun c => ae_particle (volume.ae_ne (ax (zp g c))) i, ae_distinct] with x hx hd
    --> x : Config 14;  hx : ∀ (i : Fin 14) (i_1 : ℕ), x i ≠ ax (zp g i_1)
    --> hd : ∀ (i j : Fin 14), i ≠ j → x i ≠ x j
    have A := sum_le_sum (s := univ) fun i _ => sum_le_sum (s := range 3) fun c _ => mul_le_mul_of_nonneg_left (pw1 P (norm_pos_iff.2 (sub_ne_zero.2 (hx i c)))) (show 0 ≤ zc c by unfold zc; /-> ⊢ 0 ≤ ↑(if c = 0 then 7 else if c = 1 then 6 else 1) -/ positivity)
    --> A : ∑ i, ∑ i_1 ∈ range 3, zc i_1 * (tu * kf 6 ‖x i - ax (zp g i_1)‖) ≤ ∑ i, ∑ i_1 ∈ range 3, zc i_1 * (1 / ‖x i - ax (zp g i_1)‖)
    have B := sum_le_sum (s := univ) fun i _ => sum_le_sum (s := Iio i) fun j hj => pw2 P hg (norm_pos_iff.2 (sub_ne_zero.2 (hd i j (mem_Iio.1 hj).ne')))
    --> B : ∑ i, ∑ i_1 < i, 1 / ‖x i - x i_1‖ ≤ ∑ i, ∑ i_1 < i, (4e-7 * (1 / ‖x i - x i_1‖ ^ 2) + tu * kf (g + 2) ‖x i - x i_1‖)
    simp only [pot_eq, SU, vu, kv_eq, ax0, sub_zero, sum_add_distrib, mul_left_comm _ tu, neg_mul, sum_neg_distrib, ← mul_sum] at A B ⊢; linarith
  rw [energy_eq wV hψ.trial] at L; rw [energy_eq wU hψ.trial, div_mul_eq_mul_div, div_le_iff₀ tup]
  --> L : … ≤ ∑ i, (∫ (x : Config 14), gradSqOf i ψ x) / (2 * (molecule 14 7 (geo g)).mass i) + ∫ (x : Fin 14 → Space), (molecule 14 7 (geo g)).potential x * ψ x ^ 2
  --> ⊢ … * ∫ (x : Fin 14 → Space), ψ x ^ 2 ≤ (∑ i, (∫ (x : Config 14), gradSqOf i ψ x) / (2 * (SU g).mass i) + ∫ (x : Fin 14 → Space), (SU g).potential x * ψ x ^ 2) * tu
  generalize (molecule 14 7 (geo g)).potential = V at *
  --> V : (Fin 14 → Space) → ℝ;  L : … ≤ … + ∫ (x : Fin 14 → Space), V x * ψ x ^ 2;  wV : Weight V
  --> pt : ∀ᵐ (x : Config 14), V x ≤ enuc g + tu * (SU g).potential x + ∑ i, ∑ j < i, 4e-7 * (1 / ‖x i - x j‖ ^ 2)
  generalize (SU g).potential = U at *
  --> U : (Fin 14 → Space) → ℝ;  wU : Weight U
  --> pt : ∀ᵐ (x : Config 14), V x ≤ enuc g + tu * U x + ∑ i, ∑ j < i, 4e-7 * (1 / ‖x i - x j‖ ^ 2)
  --> ⊢ … ≤ (… + ∫ (x : Fin 14 → Space), U x * ψ x ^ 2) * tu
  have I := integral_mono_ae (by fun_prop) (by fun_prop) (pt.mono fun x h => mul_le_mul_of_nonneg_right h (sq_nonneg (ψ x)))
  --> I : ∫ (x : Config 14), V x * ψ x ^ 2 ≤ ∫ (x : Config 14), (enuc g + tu * U x + ∑ i, ∑ j < i, 4e-7 * (1 / ‖x i - x j‖ ^ 2)) * ψ x ^ 2
  simp only [add_mul, sum_mul, mul_assoc] at I
  --> I : ∫ (x : Config 14), V x * ψ x ^ 2 ≤ ∫ (x : Config 14), enuc g * ψ x ^ 2 + tu * (U x * ψ x ^ 2) + ∑ x_1, ∑ x_2 < x_1, 4e-7 * (1 / ‖x x_1 - x x_2‖ ^ 2 * ψ x ^ 2)
  simp (disch := fun_prop) only [integral_add, integral_finsetSum, integral_const_mul] at I
  --> I : ∫ (x : Config 14), V x * ψ x ^ 2 ≤ ((enuc g * ∫ (a : Config 14), ψ a ^ 2) + tu * ∫ (a : Config 14), U a * ψ a ^ 2) + ∑ x, ∑ x_1 < x, 4e-7 * ∫ (a : Config 14), 1 / ‖a x - a x_1‖ ^ 2 * ψ a ^ 2
  have H : ∑ i, ∑ j ∈ Iio i, ∫ x : Config 14, 1/‖x i-x j‖^2*ψ x^2 ≤ ∑ i, 52*∫ x, gradSqOf i ψ x := sum_le_sum fun i _ => by
    --> i : Fin 14;  x✝ : i ∈ univ
    --> ⊢ ∑ j < i, ∫ (x : Config 14), 1 / ‖x i - x j‖ ^ 2 * ψ x ^ 2 ≤ 52 * ∫ (x : Config 14), gradSqOf i ψ x
    refine (sum_le_sum fun j hj => hardy_pair hψ (mem_Iio.1 hj).ne').trans ?_
    --> ⊢ ∑ i_1 < i, 4 * ∫ (x : Config 14), gradSqOf i ψ x ≤ 52 * ∫ (x : Config 14), gradSqOf i ψ x
    have a : 0 ≤ ∫ x, gradSqOf i ψ x := by unfold gradSqOf; /-> ⊢ 0 ≤ ∫ (x : Config 14), ∑ k, pd (unitOf i k) ψ x ^ 2 -/ positivity
    have b : (i.1 : ℝ) ≤ 13 := by exact_mod_cast i.is_le
    simp only [sum_const, Fin.card_Iio, nsmul_eq_mul]; /-> ⊢ ↑↑i * (4 * ∫ (x : Config 14), gradSqOf i ψ x) ≤ 52 * ∫ (x : Config 14), gradSqOf i ψ x -/ nlinarith only [a, b]
  have m1 (i) : (SU g).mass i = 1 := rfl
  have m2 (i) : (molecule 14 7 (geo g)).mass i = 1 := rfl
  simp only [← mul_sum, m1, m2, ← sum_div, tu] at H I L ⊢; linarith
lemma upper (G : Ga.Facts) (E : Er.Facts) (P : Pw.Facts) (F : Up.Facts) (hg : g < 2) : (molecule 14 7 (geo g)).groundEnergy ≤ upp g := by
  obtain ⟨n, pos⟩ := F.1 g hg
  --> n : nM (g + 2) = 7 + nV g;  pos : 0 < Nm g
  have g4 : g+2 < 4 := by omega
  have hb := CI.SpinOrbitals.interleave (M := 7+nV g) (φ := fun _ => orb (g+2)) fun _ _ => n ▸ orbs G E g4
  --> hb : CI.SpinOrbitals (2 * (7 + nV g)) (fun x => x % 2) fun p => orb (g + 2) (p / 2)
  have hs := sect (am g) (hM2 g) (amc g)
  --> hs : Ψ (M2 g) (am g) ∈ sector (M2 g) (fun x => x % 2) 7 7
  have A := (atl g P hg).admits (tSU g).weight ((smoothable_pauli 7).admits (trial_wave (N := 14) (up := 7) (v := Ψ (M2 g) (am g)) hb) pauli_wave)
  --> A : ((molecule 14 7 (geo g)).groundEnergy - enuc g) / tu * ∫ (x : Config 14), wave 14 7 (2 * (7 + nV g)) (fun x => x % 2) (fun p => orb (g + 2) (p / 2)) (Ψ (M2 g) (am g)) x ^ 2 ≤ (SU g).energy (wave 14 7 (2 * (7 + nV g)) (fun x => x % 2) (fun p => orb (g + 2) (p / 2)) (Ψ (M2 g) (am g)))
  simp only [sq] at A
  --> A : … * ∫ (x : Config 14), … * wave 14 7 (2 * (7 + nV g)) (fun x => x % 2) (fun p => orb (g + 2) (p / 2)) (Ψ (M2 g) (am g)) x ≤ …
  rw [← form_self, element_wave (elements_form (fun _ => rfl) (tSU g)) hb rfl hs hs, overlap_wave hb rfl hs hs, d00 _ (hM2 g), eN] at A
  --> A : … * Nm g ≤ element (2 * (7 + nV g)) (fun x => x % 2) 0 (fun p q => form₁ (vu g) (orb (g + 2) (p / 2)) (orb (g + 2) (q / 2))) (fun p q r s => ∫ (y : Space) (z : Space), (orb (g + 2) (p / 2) * orb (g + 2) (q / 2)) y * (orb (g + 2) (r / 2) * orb (g + 2) (s / 2)) z * kv (g + 2) 0 (y - z)) (Ψ (M2 g) (am g)) (Ψ (M2 g) (am g))
  replace A := A.trans_eq (show _ = Eu g by
    simp only [CI.element, Eu, n, zero_mul, zero_add, sso, so1, so2, sum_comm (s := (univ : Finset (Fin 2))) (t := range _)]
    congr 1
    --> ⊢ ∑ x ∈ range (7 + nV g), ∑ y ∈ range (7 + nV g), ∑ x_1, ∑ x_2, (if ↑x_1 = ↑x_2 then form₁ (vu g) (orb (g + 2) x) (orb (g + 2) y) else 0) * ((dot (2 * (7 + nV g))) ((ann (so x x_1)) (Ψ (M2 g) (am g)))) ((ann (so y x_2)) (Ψ (M2 g) (am g))) = ∑ x ∈ range (7 + nV g), ∑ x_1 ∈ range (7 + nV g), hu g x x_1 * D1 g x x_1
    · refine sum_congr rfl fun p hp => sum_congr rfl fun q hq => ?_
      --> p : ℕ;  hp : p ∈ range (7 + nV g);  q : ℕ;  hq : q ∈ range (7 + nV g)
      --> ⊢ ∑ x, ∑ x_1, (if ↑x = ↑x_1 then form₁ (vu g) (orb (g + 2) p) (orb (g + 2) q) else 0) * ((dot (2 * (7 + nV g))) ((ann (so p x)) (Ψ (M2 g) (am g)))) ((ann (so q x_1)) (Ψ (M2 g) (am g))) = hu g p q * D1 g p q
      rw [mem_range] at hp hq
      --> hp : p < 7 + nV g;  hq : q < 7 + nV g
      rw [ehu g G (E.2.1 _ g4 p (by omega)).1 (E.2.1 _ g4 q (by omega)).1, ← eD1 g hp hq]; /-> ⊢ ∑ x, ∑ x_1, (if ↑x = ↑x_1 then hu g p q else 0) * … = hu g p q * ∑ x, ((dot (M2 g)) ((ann (so p x)) (Ψ (M2 g) (am g)))) ((ann (so q x)) (Ψ (M2 g) (am g))) -/ simp [mul_add]
    congr 1; refine sum_congr rfl fun p hp => sum_congr rfl fun q hq => sum_congr rfl fun r hr => sum_congr rfl fun s hs => ?_
    --> p : ℕ;  hp : p ∈ range (7 + nV g);  q : ℕ;  hq : q ∈ range (7 + nV g);  r : ℕ
    --> hr : r ∈ range (7 + nV g);  s : ℕ;  hs : s ∈ range (7 + nV g)  ⊢ (long)
    rw [mem_range] at hp hq hr hs
    --> hp : p < 7 + nV g;  hq : q < 7 + nV g;  hr : r < 7 + nV g;  hs : s < 7 + nV g  ⊢ (long)
    obtain ⟨a, b⟩ := chem_eq E g4 (hp.trans_eq n.symm) (hq.trans_eq n.symm) (hr.trans_eq n.symm) (hs.trans_eq n.symm)
    --> a : chem (g + 2) p q r s = II (kv (g + 2) 0) (orb (g + 2) p * orb (g + 2) q) (orb (g + 2) r * orb (g + 2) s)
    --> b : lv (ang (g + 2) p) (ang (g + 2) q) (ang (g + 2) r) (ang (g + 2) s) = 0 → chem (g + 2) p q r s = 0
    --> ⊢ (long)
    refine Eq.trans ?_ (ite_eq_right_iff.2 fun h => by rw [b h, zero_mul]).symm
    --> ⊢ ∑ x, ∑ x_1, ∑ x_2, ∑ x_3, (if ↑x = ↑x_1 ∧ ↑x_2 = ↑x_3 then ∫ (y : Space) (z : Space), (orb (g + 2) p * orb (g + 2) q) y * (orb (g + 2) r * orb (g + 2) s) z * kv (g + 2) 0 (y - z) else 0) * ((dot (2 * (7 + nV g))) ((ann (so r x_2)) ((ann (so p x)) (Ψ (M2 g) (am g))))) ((ann (so s x_3)) ((ann (so q x_1)) (Ψ (M2 g) (am g)))) = chem (g + 2) p q r s * D2 g p r q s
    rw [II] at a; rw [← a, ← eD2 g hp hr hq hs]; /-> a : chem (g + 2) p q r s = ∫ (x : Space) (y : Space), (orb (g + 2) p * orb (g + 2) q) x * (orb (g + 2) r * orb (g + 2) s) y * kv (g + 2) 0 (x - y)  ⊢ ∑ x, ∑ x_1, ∑ x_2, ∑ x_3, (if ↑x = ↑x_1 ∧ ↑x_2 = ↑x_3 then chem (g + 2) p q r s else 0) * … = chem (g + 2) p q r s * ∑ x, ∑ y, ((dot (M2 g)) ((ann (so r y)) ((ann (so p x)) (Ψ (M2 g) (am g))))) ((ann (so s y)) ((ann (so q x)) (Ψ (M2 g) (am g)))) -/ simp [mul_add])
  --> A : ((molecule 14 7 (geo g)).groundEnergy - enuc g) / tu * Nm g ≤ Eu g
  rw [← le_div_iff₀ pos, div_le_iff₀ tup] at A; rw [upp, mul_div_assoc]; /-> A : (molecule 14 7 (geo g)).groundEnergy - enuc g ≤ Eu g / Nm g * tu  ⊢ (molecule 14 7 (geo g)).groundEnergy ≤ enuc g + tu * (Eu g / Nm g) -/ linarith
end HC.C
end
end

-- Module Main
def Main.Facts : Prop :=
  (((-(0.780625 : ℝ)) ≤ (((Numerics.«low» (0 : ℕ))) - ((Numerics.«upp» (1 : ℕ))))) ∧ ((((Numerics.«upp» (0 : ℕ))) - ((Numerics.«low» (1 : ℕ)))) < (0.838265 : ℝ))) ∧
  True
theorem Facts.Ga (h : _root_.Facts) : Ga.Facts :=
  ⟨h.1, trivial⟩
theorem Facts.Er (h : _root_.Facts) : Er.Facts :=
  ⟨h.2.1, h.2.2.1, trivial⟩
theorem Facts.Pw (h : _root_.Facts) : Pw.Facts := …  -- left out, as it's much like another proof
theorem Facts.Ra (h : _root_.Facts) : Ra.Facts :=
  ⟨h.2.2.2.2.2.2.2.2.2.1, h.2.2.2.2.2.2.2.2.2.2.1, trivial⟩
theorem Facts.On (h : _root_.Facts) : On.Facts :=
  ⟨h.2.2.2.2.2.2.2.2.2.2.2.1, h.2.2.2.2.2.2.2.2.2.2.2.2.1, h.2.2.2.2.2.2.2.2.2.2.2.2.2.1, h.2.2.2.2.2.2.2.2.2.2.2.2.2.2.1, trivial⟩
theorem Facts.Bl (h : _root_.Facts) : Bl.Facts :=
  ⟨h.2.2.2.2.2.2.2.2.2.2.2.2.2.2.2.1, h.2.2.2.2.2.2.2.2.2.2.2.2.2.2.2.2.1, h.2.2.2.2.2.2.2.2.2.2.2.2.2.2.2.2.2.1, h.2.2.2.2.2.2.2.2.2.2.2.2.2.2.2.2.2.2.1, trivial⟩
theorem Facts.Lo (h : _root_.Facts) : Lo.Facts :=
  ⟨h.2.2.2.2.2.2.2.2.2.2.2.2.2.2.2.2.2.2.2.1, trivial⟩
theorem Facts.Up (h : _root_.Facts) : Up.Facts :=
  ⟨h.2.2.2.2.2.2.2.2.2.2.2.2.2.2.2.2.2.2.2.2.1, trivial⟩
theorem Facts.Main (h : _root_.Facts) : Main.Facts :=
  ⟨h.2.2.2.2.2.2.2.2.2.2.2.2.2.2.2.2.2.2.2.2.2.1, trivial⟩
section
theorem main : Facts → Claim (-0.780625) ∧ ¬Claim (0.838265) := fun h => by
  --> ⊢ Claim (-0.780625) ∧ ¬Claim 0.838265
  have l (g) := HC.lower (g := g) h.Ga h.Er h.Ra h.On h.Pw h.Bl h.Lo
  --> l : ∀ g < 2, Numerics.low g ≤ (molecule 14 7 (HC.geo g)).groundEnergy
  have u (g) := HC.C.upper g h.Ga h.Er h.Pw h.Up
  --> u : ∀ g < 2, (molecule 14 7 (HC.geo g)).groundEnergy ≤ Numerics.upp g
  have a := l 0 (by simp); have b := l 1 (by simp); have c := u 0 (by simp); have d := u 1 (by simp)
  --> a : Numerics.low 0 ≤ (molecule 14 7 (HC.geo 0)).groundEnergy
  --> b : Numerics.low 1 ≤ (molecule 14 7 (HC.geo 1)).groundEnergy
  --> c : (molecule 14 7 (HC.geo 0)).groundEnergy ≤ Numerics.upp 0
  --> d : (molecule 14 7 (HC.geo 1)).groundEnergy ≤ Numerics.upp 1
  rw [show HC.geo 0 = geometryA from rfl] at a c; rw [show HC.geo 1 = geometryB from rfl] at b d
  --> a : Numerics.low 0 ≤ (molecule 14 7 geometryA).groundEnergy
  --> b : Numerics.low 1 ≤ (molecule 14 7 geometryB).groundEnergy
  --> c : (molecule 14 7 geometryA).groundEnergy ≤ Numerics.upp 0
  --> d : (molecule 14 7 geometryB).groundEnergy ≤ Numerics.upp 1
  obtain ⟨x, y⟩ := h.Main.1
  --> x : -0.780625 ≤ Numerics.low 0 - Numerics.upp 1;  y : Numerics.upp 0 - Numerics.low 1 < 0.838265
  unfold Claim quantity
  --> ⊢ -0.780625 ≤ (molecule 14 7 geometryA).groundEnergy - (molecule 14 7 geometryB).groundEnergy ∧ ¬0.838265 ≤ (molecule 14 7 geometryA).groundEnergy - (molecule 14 7 geometryB).groundEnergy
  exact ⟨by linarith, by linarith⟩
end
```
